# HeN⁺: ³Σ⁺: bounds proved in Lean

## Problem

I want rigorous lower and upper bounds on the lowest energy, in hartree, of HeN⁺ with its nuclei 2.874 bohr apart, among states with the symmetry ³Σ⁺ (total spin 1, orbital angular momentum 0 about the axis, even under reflection in a plane that contains the axis). The Hamiltonian is the nonrelativistic Coulomb one, with fixed point nuclei, and the energy includes their repulsion. The Lean file below gives their positions in bohr.

## Result

The exact value is between -60.74433 and -56.29359. The bounds differ by 7.3% of the size of the lower one.

## The claim in Lean 4

```lean
import Mathlib

open MeasureTheory

abbrev Space := EuclideanSpace ℝ (Fin 3)

/-- `N` quantum particles: their masses, their potential energy, and a condition on their wave function. -/
structure Particles (N : ℕ) where
  mass : Fin N → ℝ
  potential : (Fin N → Space) → ℝ
  Allowed : ((Fin N → Space) → ℝ) → Prop

def Particles.IsState {N : ℕ} (S : Particles N) (ψ : (Fin N → Space) → ℝ) : Prop :=
  ContDiff ℝ (⊤ : ℕ∞) ψ ∧ HasCompactSupport ψ ∧ S.Allowed ψ ∧ ∫ x, ψ x ^ 2 = 1

noncomputable def kinetic {N : ℕ} (mass : Fin N → ℝ) (ψ : (Fin N → Space) → ℝ)
    (x : Fin N → Space) : ℝ :=
  ∑ i, ∑ k, fderiv ℝ ψ x (Pi.single i (EuclideanSpace.single k 1)) ^ 2 / (2 * mass i)

noncomputable def Particles.energy {N : ℕ} (S : Particles N) (ψ : (Fin N → Space) → ℝ) : ℝ :=
  ∫ x, (kinetic S.mass ψ x + S.potential x * ψ x ^ 2)

noncomputable def Particles.groundEnergy {N : ℕ} (S : Particles N) : ℝ :=
  sInf (S.energy '' {ψ | S.IsState ψ})

/-- The Pauli principle for electrons, of which the first `up` have spin up and the rest spin down. -/
def Pauli {N : ℕ} (up : ℕ) (ψ : (Fin N → Space) → ℝ) : Prop :=
  ∀ i j : Fin N, i ≠ j → (i.val < up ↔ j.val < up) → ∀ x, ψ (x ∘ Equiv.swap i j) = -ψ x

/-- The Coulomb energy of electrons at `x`, among nuclei given as (charge, position). -/
noncomputable def coulomb {N : ℕ} (nuclei : List (ℝ × Space)) (x : Fin N → Space) : ℝ :=
  ∑ i, ((∑ j ∈ Finset.Iio i, 1 / ‖x i - x j‖) - (nuclei.map fun n => n.1 / ‖x i - n.2‖).sum)

/-- The Coulomb repulsion of the nuclei, with each pair counted once. -/
noncomputable def nuclearRepulsion : List (ℝ × Space) → ℝ
  | [] => 0
  | n :: rest => (rest.map fun m => n.1 * m.1 / ‖n.2 - m.2‖).sum + nuclearRepulsion rest

/-- `N` electrons, `up` of them with spin up, among fixed nuclei. -/
noncomputable def molecule (N up : ℕ) (nuclei : List (ℝ × Space)) : Particles N where
  mass _ := 1
  potential x := coulomb nuclei x + nuclearRepulsion nuclei
  Allowed := Pauli up

/-- The same particles, with a further condition on their wave function. -/
def Particles.restrict {N : ℕ} (S : Particles N) (P : ((Fin N → Space) → ℝ) → Prop) : Particles N :=
  { S with Allowed := fun ψ => S.Allowed ψ ∧ P ψ }

/-- The same particles, with `V` added to their potential energy. -/
def Particles.perturb {N : ℕ} (S : Particles N) (V : (Fin N → Space) → ℝ) : Particles N :=
  { S with potential := fun x => S.potential x + V x }

/-- The energy levels, by the min-max principle. They are counted from 0, with multiplicity. -/
noncomputable def Particles.level {N : ℕ} (S : Particles N) (k : ℕ) : ℝ :=
  sInf {E | ∃ ψ : Fin (k + 1) → (Fin N → Space) → ℝ, ∀ c : Fin (k + 1) → ℝ, ∑ a, c a ^ 2 = 1 →
    S.IsState (∑ a, c a • ψ a) ∧ S.energy (∑ a, c a • ψ a) ≤ E}

noncomputable def mean {N : ℕ} (f ψ : (Fin N → Space) → ℝ) : ℝ :=
  ∫ x, f x * ψ x ^ 2

/-- The value of `A` in the ground state, or its least value if there are several: the lower limit of
`A ψ` as the energy of `ψ` tends to the lowest. -/
noncomputable def Particles.groundValue {N : ℕ} (S : Particles N) (A : ((Fin N → Space) → ℝ) → ℝ) : ℝ :=
  sSup {a | ∃ ε > 0, ∀ ψ, S.IsState ψ → S.energy ψ ≤ S.groundEnergy + ε → a ≤ A ψ}

/-- Fock's condition that the spin can't be raised. With `Pauli up`, it makes the total spin exactly `up - N / 2`. -/
def PureSpin {N : ℕ} (up : ℕ) (ψ : (Fin N → Space) → ℝ) : Prop :=
  ∀ j : Fin N, up ≤ j.val → ∀ x, ψ x = ∑ i : Fin N with i.val < up, ψ (x ∘ Equiv.swap i j)

/-- Applying `g` to all the positions at once multiplies `ψ` by `s`. -/
def HasSign {N : ℕ} (g : Space → Space) (s : ℝ) (ψ : (Fin N → Space) → ℝ) : Prop :=
  ∀ x, ψ (g ∘ x) = s * ψ x

noncomputable def rotateAboutZ (θ : ℝ) (r : Space) : Space :=
  !₂[Real.cos θ * r 0 - Real.sin θ * r 1, Real.sin θ * r 0 + Real.cos θ * r 1, r 2]

/-- `ψ` combines only the total orbital angular momenta `m` and `-m` about the z axis. -/
def HasAxialMomentum {N : ℕ} (m : ℕ) (ψ : (Fin N → Space) → ℝ) : Prop :=
  ∀ θ x, ψ (rotateAboutZ θ ∘ x) + ψ (rotateAboutZ (-θ) ∘ x) = 2 * Real.cos (m * θ) * ψ x

noncomputable def nuclei : List (ℝ × Space) :=
  [(7, !₂[0, 0, -0.639]), (2, !₂[0, 0, 2.235])]

noncomputable def states : Particles 8 :=
  (molecule 8 5 nuclei).restrict fun ψ =>
    PureSpin 5 ψ ∧
    HasAxialMomentum 0 ψ ∧
    HasSign (fun r => !₂[r 0, -r 1, r 2]) 1 ψ

noncomputable def quantity : ℝ :=
  states.groundEnergy

def Claim (bound : ℝ) : Prop :=
  bound ≤ quantity
```

## Numerical facts

These assertions were checked in ball arithmetic. The proof assumes them, as the proposition `Facts` about exact real numbers, with their definitions in the namespace `Numerics`. A body of `...` stands for an array in the certificate.

```python
def ua(i: Nat) -> Real: ...
def uz(i: Nat) -> Real: ...
def ur(i: Nat, j: Nat) -> Real: ...
def uc(i: Nat) -> Real: ...
def hc(i: Nat) -> Real: ...
def ht(i: Nat) -> Real: ...
def hb(i: Nat, j: Nat) -> Real: ...
def hs(i: Nat, j: Nat, k: Nat) -> Real: ...
def sf(i: Nat, j: Nat, k: Nat) -> Real: ...
def sm(i: Nat) -> Real: ...
def se(i: Nat) -> Real: ...
def pa(i: Nat, j: Nat) -> Real: ...
def pb(i: Nat, j: Nat) -> Real: ...
def gc(i: Nat) -> Real: ...
def ga(i: Nat) -> Real: ...
def vc(i: Nat, j: Nat) -> Real: ...
def va(i: Nat, j: Nat) -> Real: ...
def rf(i: Nat, j: Nat, k: Nat) -> Real: ...
def rj(i: Nat, j: Nat, k: Nat) -> Real: ...
def par(i: Nat) -> Real: ...
def xa(i: Nat) -> Real: ...
def xc(i: Nat, j: Nat) -> Real: ...
def xx(i: Nat, j: Nat) -> Real: ...
def dd(i: Nat) -> Real: ...
def kap(i: Nat) -> Real: ...
def ut(i: Nat) -> Nat: ...
def uo(i: Nat, j: Nat) -> Nat: ...
def nd(i: Nat, j: Nat, k: Nat) -> Nat: ...
def ns() -> Nat: ...
def nh() -> Nat: ...
def nx() -> Nat: ...
@table(8,8)
def lg(l:Nat,k:Nat)->Real:
    return 1.0 if l==0 and k==0 else 1.0 if l==1 and k==1 else -0.5 if l==2 and k==0 else 1.5 if l==2 and k==2 else -1.5 if l==3 and k==1 else 2.5 if l==3 and k==3 else 0.375 if l==4 and k==0 else -3.75 if l==4 and k==2 else 4.375 if l==4 and k==4 else 1.875 if l==5 and k==1 else -8.75 if l==5 and k==3 else 7.875 if l==5 and k==5 else -0.3125 if l==6 and k==0 else 6.5625 if l==6 and k==2 else -19.6875 if l==6 and k==4 else 14.4375 if l==6 and k==6 else -2.1875 if l==7 and k==1 else 19.6875 if l==7 and k==3 else -43.3125 if l==7 and k==5 else 26.8125 if l==7 and k==7 else 0
def nz(n: Nat) -> Real:
    return -0.639 if n==0 else 2.235
def nq(n: Nat) -> Real:
    return 7.0 if n==0 else 2.0
def ov(A: Real, B: Real, D: Real) -> Real:
    return sqrt(pi/(A+B))**3*exp(-(A*B/(A+B))*D)
def tx(k: Nat, p: Nat) -> Nat:
    return 1 if ut(p)==k else 0
@table(60,60)
def up(p: Nat, q: Nat) -> Real:
    return ua(p)+ua(q)
@table(60,60)
def uP(p: Nat, q: Nat) -> Real:
    return (ua(p)*uz(p)+ua(q)*uz(q))/(ua(p)+ua(q))
@table(60,60)
def uK(p: Nat, q: Nat) -> Real:
    return exp(-(ua(p)*ua(q)/(ua(p)+ua(q)))*(uz(p)-uz(q))**2)
@table(60,60)
def uS(p: Nat, q: Nat) -> Real:
    return uK(p,q)*sqrt(pi/up(p,q))**3*(1 if ut(p)==0 else 1/(2*up(p,q))) if ut(p)==ut(q) else 0
def uT(p: Nat, q: Nat) -> Real:
    return uS(p,q)*(ua(p)*ua(q)/up(p,q))*((3.0 if ut(p)==0 else 5.0)-2*(ua(p)*ua(q)/up(p,q))*(uz(p)-uz(q))**2)
def uV(p: Nat, q: Nat, Z: Real) -> Real:
    return uK(p,q)*(2*pi/up(p,q))*(boys(0,up(p,q)*(uP(p,q)-Z)**2) if ut(p)==0 else (boys(0,up(p,q)*(uP(p,q)-Z)**2)-boys(1,up(p,q)*(uP(p,q)-Z)**2))/(2*up(p,q))) if ut(p)==ut(q) else 0
@table(60,60)
def uH(p: Nat, q: Nat) -> Real:
    return uT(p,q)-7*uV(p,q,nz(0))-2*uV(p,q,nz(1))
def co(m: Nat, n: Nat, P: Real, Q: Real, k: Nat) -> Real:
    A=1/(2*P)
    C=1/(2*Q)
    B=-A*Q/(P+Q)
    D=-C*P/(P+Q)
    E=1/(2*(P+Q))
    return (1.0 if k==0 else 0) if m==0 and n==0 else (A if k==0 else B if k==1 else 0) if m==2 and n==0 else (C if k==0 else D if k==1 else 0) if m==0 and n==2 else (E if k==1 else 0) if m==1 and n==1 else (A*C if k==0 else A*D+B*C if k==1 else B*D+2*E*E) if m==2 and n==2 else 0
def dg(m: Nat, n: Nat) -> Nat:
    return 0 if (m+n)%2==1 else (m+n)//2+1
def eri(a: Nat, b: Nat, c: Nat, d: Nat, P: Real, Q: Real, D: Real) -> Real:
    return 2/sqrt(pi)*sqrt(P*Q/(P+Q))*(sqrt(pi/P)*sqrt(pi/Q))**3*sum(co(a,c,P,Q,k)*co(b,d,P,Q,l)*boys(k+l,P*Q/(P+Q)*D) for k in range(dg(a,c)) for l in range(dg(b,d)))
@table(60,60,60,60)
def uG(p: Nat, q: Nat, r: Nat, s: Nat) -> Real:
    return uK(p,q)*uK(r,s)*eri(tx(1,p)+tx(1,q),tx(2,p)+tx(2,q),tx(1,r)+tx(1,s),tx(2,r)+tx(2,s),up(p,q),up(r,s),(uP(p,q)-uP(r,s))**2)
@table(12,60)
def uC(a: Nat, p: Nat) -> Real:
    return ur(a,p)-sum(sum(ur(a,q)*uC(b,r)*uS(q,r) for q in range(60) for r in range(60))/sum(uC(b,q)*uC(b,r)*uS(q,r) for q in range(60) for r in range(60))*uC(b,p) for b in range(a))
@table(12,12)
def oS(a: Nat, b: Nat) -> Real:
    return sum(uC(a,p)*uC(b,q)*uS(p,q) for p in range(60) for q in range(60))
@table(12,12)
def oH(a: Nat, b: Nat) -> Real:
    return sum(uC(a,p)*uC(b,q)*uH(p,q) for p in range(60) for q in range(60))
@table(12,12,60,60)
def oJ(c: Nat, d: Nat, p: Nat, q: Nat) -> Real:
    return sum(uC(c,r)*uC(d,s)*uG(p,q,r,s) for r in range(60) for s in range(60))
@table(12,12,12,12)
def oG(a: Nat, b: Nat, c: Nat, d: Nat) -> Real:
    return sum(uC(a,p)*uC(b,q)*oJ(c,d,p,q) for p in range(60) for q in range(60))
def oc(c: Nat, i: Nat) -> Nat:
    return 10+c%2 if i%5==2 else uo(c//2,i%5)
def sS(c: Nat, d: Nat) -> Real:
    return prod(oS(oc(c,k),oc(d,k)) for k in range(8))
def sH(c: Nat, d: Nat) -> Real:
    return sum(oH(oc(c,i),oc(d,i))*prod(1 if k==i else oS(oc(c,k),oc(d,k)) for k in range(8)) for i in range(8))
def sG(c: Nat, d: Nat) -> Real:
    return sum((oG(oc(c,i),oc(d,i),oc(c,j),oc(d,j))-(oG(oc(c,i),oc(d,j),oc(c,j),oc(d,i)) if i//5==j//5 else 0))*prod(1 if k==i or k==j else oS(oc(c,k),oc(d,k)) for k in range(8)) if j<i else 0 for i in range(8) for j in range(8))
uN=sum(uc(c//2)*uc(d//2)*sS(c,d) for c in range(32) for d in range(32))
uE=sum(uc(c//2)*uc(d//2)*(sH(c,d)+sG(c,d)) for c in range(32) for d in range(32))
assert all(0.01<ua(p) and ut(p)==(0 if p<40 else 1 if p<50 else 2) for p in range(60)) # ua
assert all(ut(p)==a-9 or ur(a,p)==0 for a in range(12) for p in range(60)) # ur
assert all(ua(50+p)==ua(40+p) and uz(50+p)==uz(40+p) and ur(11,50+p)==ur(10,40+p) for p in range(10)) # upi
assert all(uo(c,i)<10 for c in range(16) for i in range(5)) and all(0<oS(a,a) for a in range(12)) # uo
assert all(i==j or not i//5==j//5 or not oc(c,i)==oc(d,j) for c in range(32) for d in range(32) for i in range(8) for j in range(8)) # oc
assert 0<uN and show(uE/uN+14/2.874)< -56.29359 # up
assert all(0<=hc(t) and 0<ht(t) and all(0<hb(t,j) for j in range(3)) for t in range(6)) # h
assert all(2*((i+1)/10000)**3*sum(hc(t)*ht(t)*exp(-ht(t)*(i/10000)**2) for t in range(6))<=1 for i in range(2000000)) # hm
assert sum(4*hc(t)/ht(t) for t in range(6))<=200 # ht
def hk(t: Nat) -> Real:
    return hc(t)/ov(2*ht(t),2*ht(t),0)
@table(6,2,3)
def hu(t: Nat, n: Nat, j: Nat) -> Real:
    return hk(t)*hs(t,n,j)*sqrt(pi/(2*ht(t)+hb(t,j)))**3
@table(6,3)
def he(t: Nat, j: Nat) -> Real:
    return 2*ht(t)*hb(t,j)/(2*ht(t)+hb(t,j))
def hC(t: Nat) -> Real:
    return 4*hc(t)+hk(t)/2*sum(hs(t,n,j)*hs(t,m,k)*ov(hb(t,j),hb(t,k),(nz(n)-nz(m))**2) for n in range(2) for j in range(3) for m in range(2) for k in range(3))
def hw(S: Real) -> Real:
    return sum(hc(t)*exp(-ht(t)*S) for t in range(6))
def gx(i: Nat) -> Real:
    return (i/131072)**2
def gy(i: Nat) -> Real:
    return gx(448*i)
@table(81)
def ck(k: Nat) -> Real:
    return 1-2*(k/80)**2
@table(80)
def cm(k: Nat) -> Real:
    return (ck(k)+ck(k+1))/2
@table(80,8,8)
def tb(k: Nat, n: Nat, m: Nat) -> Real:
    return cm(k)**(n-m)*choose(n,m)
@table(80,6)
def th(k: Nat, m: Nat) -> Real:
    return ((ck(k)-ck(k+1))/2)**(m+2)
def pA(i: Nat, j: Nat) -> Real:
    return pa(max(i,j),min(i,j)) if max(i,j)<nh() else 100000
def pB(i: Nat, j: Nat) -> Real:
    return pb(max(i,j),min(i,j)) if max(i,j)<nh() else 0
def sC(l: Nat, i: Nat, j: Nat) -> Real:
    return sum(sf(l,k,i)*sf(l,k,j) for k in range(27))
def pairgap(i:Nat,j:Nat)->Nat:
    D=(gy(i+1)-gy(j))**2
    E=2*gy(i+1)*gy(j+1)
    @table(8)
    def C(l:Nat)->Real:
        return sC(l,i,j)
    @table(8)
    def Q(n:Nat)->Real:
        return sum(C(l)*lg(l,n) for l in range(8))
    def bad(k:Nat)->Nat:
        def Y(m:Nat)->Real:
            return sum(Q(n)*tb(k,n,m) for n in range(8))
        T=1/sqrt(D+E*(1-cm(k)))
        W=Y(0)+sum(abs(Y(m+2))*th(k,m) for m in range(6))
        V=Y(1)
        def gap(X:Real)->Real:
            return W+V*(X-cm(k))+hw(D+E*(1-X))+1/(pA(i,j)+pB(i,j)*X)-T*(3-T**2*(D+E*(1-X)))/2
        return 0 if gap(ck(k))<=se(i)+se(j) and gap(ck(k+1))<=se(i)+se(j) else 1
    return sum(bad(k) for k in range(80))
assert all(abs(pB(i,j))<pA(i,j) for i in range(ns()+1) for j in range(ns()+1)) # p
assert nh()<=ns() and ns()<=2340 and all(0.000005<=se(i) for i in range(ns()+1)) # se
assert all(sf(l,k,ns())==0 for l in range(8) for k in range(27)) # sf
@table(ns()+1)
def sU(i: Nat) -> Real:
    return sum(sm(k)*sf(0,k,i) for k in range(27))-sum(sC(l,i,i) for l in range(8))/2-7*se(i)
assert all(0<=gc(k) and 1<=ga(k) for k in range(7)) # g
def gg(R: Real) -> Real:
    return sum(gc(k)*exp(-ga(k)*R**2) for k in range(7))
gN=sum(gc(k)*gc(l)*ov(ga(k),ga(l),0) for k in range(7) for l in range(7))
@table(ns()+1)
def gm(i: Nat) -> Real:
    return sum(gg(gx(448*i+k))**2*(gx(448*i+k+1)**3-gx(448*i+k)**3)*(pi*4/3) for k in range(448)) if i<ns() else sum(gc(k)*exp(-(ga(k)-1)*gy(i)**2) for k in range(7))**2*ov(1,1,0)
lam=par(0)*(2-gN)
assert 0<par(0) and gN<2 and show(lam*sum(pA(i,j)*gm(i)*gm(j) for i in range(ns()+1) for j in range(ns()+1)))<=gN and 0<gN # lam
def gl(C: Real, A: Real, L: Real, H: Real, t: Nat) -> Real:
    return min(C*exp(-A*L**2),C*exp(-A*H**2) if t==0 else 0)
def cl(R: Real) -> Real:
    return max(0,min(1,par(1)-par(2)*R))
def kP(z: Nat, R: Real) -> Real:
    return 0.0001 if 2<=z else 0.4997-par(3)*cl(2.874-R) if z==0 else 0.0001+par(3)*cl(R)
def kE(z: Nat, R: Real) -> Real:
    return par(6)-par(4)-par(5)*cl(2.874-R) if z==0 else par(4)+par(5)*cl(R)
def st(z: Nat) -> Nat:
    return 16 if z<2 else 1
def rn(z: Nat) -> Nat:
    return 65536 if z<2 else 1048576
def rx(z: Nat, i: Nat) -> Real:
    return gx(st(z)*i)
def rZ(z: Nat) -> Real:
    return 0 if z<2 else nq(z%2)
def vl(z: Nat, i: Nat, t: Nat) -> Real:
    L=rx(z,i)
    H=rx(z,i+1)
    return min(kE(z,L),kE(z,H))+sum(gl(vc(z,v),va(z,v),L,H,t) for v in range(56)) if z<2 else nq(z%2)/63+(sU(min(i//448,ns())) if z==2 else 0)+sum(gl(hu(u,z%2,j),he(u,j),L,H,t) for u in range(6) for j in range(3))+sum(gl(-vc(z%2,v),va(z%2,v),L,H,t) for v in range(56))
@table(1048576,4)
def vt(i: Nat, z: Nat) -> Real:
    return vl(z,i,0) if i<rn(z) else 0
def cn(z: Nat, l: Nat) -> Nat:
    return 2-(z+l)
def rF(z: Nat, l: Nat, i: Nat) -> Real:
    return rf(z,l,i) if 0<i and i<65536 else 0
def rL(z: Nat, l: Nat, i: Nat) -> Real:
    return rF(z,l,i)+sum(rj(z,l,k) if i==nd(z,l,k) else 0 for k in range(cn(z,l)))
def rp(z: Nat, i: Nat) -> Real:
    return min(kP(z,rx(z,i)),kP(z,rx(z,i+1)))
def rs(z: Nat, l: Nat, i: Nat) -> Real:
    return (rF(z,l,i+1)-rL(z,l,i))/(rx(z,i+1)-rx(z,i))
def rq(z: Nat, i: Nat) -> Real:
    return min(rx(z,i)**2*vt(i,z),rx(z,i+1)**2*vt(i,z))-rZ(z)*rx(z,i+1)
def rb(z: Nat, l: Nat, i: Nat) -> Real:
    return rp(z,i)*(rq(z,i)+rp(z,i)*(l*(l+1))-rs(z,l,i))
assert 0<=par(2) and 0<=par(3) and par(3)<0.4997 and 0<=par(5) and 1<=par(1) and par(1)<=64*par(2) # par
assert all(0<va(n,v) for n in range(2) for v in range(56)) # va
assert all(rL(z,l,0)==0 and rs(z,l,0)**2<=rb(z,l,0) for z in range(4) for l in range(3)) # r0
assert all(i==0 or max(rL(z,l,i)**2,rF(z,l,i+1)**2)<=rx(z,i)**2*rb(z,l,i) for z in range(4) for l in range(3) for i in range(rn(z))) # r
assert all(rZ(z)/64<=vl(z,rn(z),1) for z in range(4)) # rt
assert all(0.01<xa(p) for p in range(nx())) # xa
def nc(n: Nat, k: Nat) -> Real:
    return nz(n) if k==2 else 0
def xd(p: Nat, n: Nat) -> Real:
    return sum((xc(p,k)-nc(n,k))**2 for k in range(3))
def xg(p: Nat) -> Real:
    return sum(gc(k)*ov(xa(p),ga(k),xd(p,0)) for k in range(7))
@table(nx(),120)
def Ta(p: Nat, v: Nat) -> Real:
    return vc(v//56,v%56)*exp(-(xa(p)*va(v//56,v%56)/(xa(p)+va(v//56,v%56)))*xd(p,v//56)) if v<112 else lam*xg(p)*gc(v-112) if v<119 else 0.4998*6*xa(p)+par(6)
@table(nx(),120)
def Tb(p: Nat, v: Nat) -> Real:
    return 0 if v<119 else -0.4998*4*xa(p)**2
@table(nx(),120)
def Te(p: Nat, v: Nat) -> Real:
    return xa(p)+va(v//56,v%56) if v<112 else ga(v-112) if v<119 else xa(p)
@table(nx(),120,3)
def Tc(p: Nat, v: Nat, k: Nat) -> Real:
    return (xa(p)*xc(p,k)+va(v//56,v%56)*nc(v//56,k))/(xa(p)+va(v//56,v%56)) if v<112 else nc(0,k) if v<119 else xc(p,k)
def ip(U: Real, V: Real, A: Real, X: Real, Y: Real, B: Real, D: Real) -> Real:
    P=A+B
    return ov(A,B,D)*((U+V*(B**2*D/P+1.5)/P)*(X+Y*(A**2*D/P+1.5)/P)+V*Y*(1.5-2*A*B*D/P)/P**2)
@table(nx(),nx())
def XY(p: Nat, q: Nat) -> Real:
    return sum(ip(Ta(p,v),Tb(p,v),Te(p,v),1,0,xa(q),sum((Tc(p,v,k)-xc(q,k))**2 for k in range(3))) for v in range(120))
@table(nx(),nx())
def Y0(p: Nat, q: Nat) -> Real:
    return sum(ip(Ta(p,v),Tb(p,v),Te(p,v),Ta(q,w),Tb(q,w),Te(q,w),sum((Tc(p,v,k)-Tc(q,w,k))**2 for k in range(3))) for v in range(120) for w in range(120)) if q<=p else 0
def YY(p: Nat, q: Nat) -> Real:
    return Y0(p,q) if q<=p else Y0(q,p)
def MM(a: Nat, b: Nat) -> Real:
    return sum(xx(a,p)*xx(b,q)*XY(p,q) for p in range(nx()) for q in range(nx()))
def GG(a: Nat, b: Nat) -> Real:
    return sum(xx(a,p)*xx(b,q)*YY(p,q) for p in range(nx()) for q in range(nx()))
assert psd(6,lambda a,b:-MM(a,b)-(1.0 if a==b else 0)) # M
assert psd(6,lambda a,b:(dd(a) if a==b else 0)-GG(a,b)) # G
assert all(0<dd(a) and GG(a,a)<=dd(a) for a in range(6)) and all(0<=kap(s) for s in range(2)) # d
def wt(s: Nat, a: Nat) -> Real:
    return max(0,1-kap(s)/dd(a))
assert -60.74433<=show(14/2.874-sum(hC(t) for t in range(6))-sum(sm(k)**2/2 for k in range(27))-par(0)-8*(par(6)+1/7)-5*kap(0)-3*kap(1)-sum(wt(0,a)*dd(a) for a in range(6))-sum(wt(1,a)*dd(a) for a in range(6))) # lo
assert all(pairgap(i,j)==0 for i in range(ns()) for j in range(i+1)) # pair
```

The certificate's arrays, by value or by size: ua: 60; uz: 60; ut: 60; ur: 12 × 60; uc: 16; uo: 16 × 5; hc: 6; ht = [0.004, 0.015, 0.04, 0.08, 0.14, 0.22]; hb: 6 × 3; hs: 6 × 2 × 3; sf: 8 × 27 × 972; sm: 27; se: 972; pa: 270 × 270; pb: 270 × 270; gc: 7; ga = [14.0, 22.0, 36.0, 65.0, 130.0, 300.0, 1000.0]; vc: 2 × 56; va: 2 × 56; rf: 4 × 3 × 65536; rj: 4 × 3 × 2; par: 7; xa: 140; xc: 140 × 3; xx: 6 × 140; dd: 6; kap = [0.32199465470411964, 0.6077028909496658]; nd = [[[4409, 8585], [8445, 1], [1, 1]], [[7232, 1], [1, 1], [1, 1]], [[1, 1], [1, 1], [1, 1]], [[1, 1], [1, 1], [1, 1]]]; ns = 971; nh = 270; nx = 140.

The calls to `show` printed:

```text
[-56.29359499436851283165760 +/- 3.18e-24]
[0.9999989999999996745210721 +/- 1.41e-28]
[-60.68796458543643145760931 +/- 5.27e-25]
```

## Proof

Comments that start with `-->` or `/->` are Lean's own output: what is new in the first goal and its hypotheses before the next tactic, apart from very long entries. In them, … is a subterm that hasn't changed since that goal or hypothesis was last shown.

```lean
section
set_option maxHeartbeats 1000000
def Facts.ua_ (h:Facts) := h.1
def Facts.ur_ (h:Facts) := h.2.1
def Facts.upi_ (h:Facts) := h.2.2.1
def Facts.uo_ (h:Facts) := h.2.2.2.1
def Facts.oc_ (h:Facts) := h.2.2.2.2.1
def Facts.up_ (h:Facts) := h.2.2.2.2.2.1
def Facts.h_ (h:Facts) := h.2.2.2.2.2.2.1
def Facts.hm_ (h:Facts) := h.2.2.2.2.2.2.2.1
def Facts.ht_ (h:Facts) := h.2.2.2.2.2.2.2.2.1
def Facts.p_ (h:Facts) := h.2.2.2.2.2.2.2.2.2.1
def Facts.se_ (h:Facts) := h.2.2.2.2.2.2.2.2.2.2.1
def Facts.sf_ (h:Facts) := h.2.2.2.2.2.2.2.2.2.2.2.1
def Facts.g_ (h:Facts) := h.2.2.2.2.2.2.2.2.2.2.2.2.1
def Facts.lam_ (h:Facts) := h.2.2.2.2.2.2.2.2.2.2.2.2.2.1
def Facts.par_ (h:Facts) := h.2.2.2.2.2.2.2.2.2.2.2.2.2.2.1
def Facts.va_ (h:Facts) := h.2.2.2.2.2.2.2.2.2.2.2.2.2.2.2.1
def Facts.r0_ (h:Facts) := h.2.2.2.2.2.2.2.2.2.2.2.2.2.2.2.2.1
def Facts.r_ (h:Facts) := h.2.2.2.2.2.2.2.2.2.2.2.2.2.2.2.2.2.1
def Facts.rt_ (h:Facts) := h.2.2.2.2.2.2.2.2.2.2.2.2.2.2.2.2.2.2.1
def Facts.xa_ (h:Facts) := h.2.2.2.2.2.2.2.2.2.2.2.2.2.2.2.2.2.2.2.1
def Facts.M_ (h:Facts) := h.2.2.2.2.2.2.2.2.2.2.2.2.2.2.2.2.2.2.2.2.1
def Facts.G_ (h:Facts) := h.2.2.2.2.2.2.2.2.2.2.2.2.2.2.2.2.2.2.2.2.2.1
def Facts.d_ (h:Facts) := h.2.2.2.2.2.2.2.2.2.2.2.2.2.2.2.2.2.2.2.2.2.2.1
def Facts.lo_ (h:Facts) := h.2.2.2.2.2.2.2.2.2.2.2.2.2.2.2.2.2.2.2.2.2.2.2.1
def Facts.pair_ (h:Facts) := h.2.2.2.2.2.2.2.2.2.2.2.2.2.2.2.2.2.2.2.2.2.2.2.2.1
end
section
set_option maxHeartbeats 1000000
noncomputable section
open MeasureTheory Real Finset Function Numerics
class Wt (E:Type) [TopologicalSpace E] [MeasureSpace E] where
  w : E → ℝ
  c : Continuous w
  p : ∀ x, 0 < w x
  l : ∀ x, w x ≤ 1
  i : Integrable w
section
variable {E:Type} [TopologicalSpace E] [MeasureSpace E] [Wt E] {f g V U:E → ℝ}
@[fun_prop] def Nice (f:E → ℝ) : Prop := Continuous f ∧ ∃ C, ∀ x, |f x| ≤ C * Wt.w x
lemma Nice.bd (h:Nice f) : ∃ C, ∀ x, |f x| ≤ C := by
  obtain ⟨_,C,h⟩ := h
  --> left✝ : Continuous f;  C : ℝ;  h : ∀ (x : E), |f x| ≤ C * Wt.w x
  exact ⟨|C|,fun x => by nlinarith [h x,Wt.p x,Wt.l x,le_abs_self C,abs_nonneg C]⟩
@[fun_prop] lemma Nice.zero : Nice (fun _:E => 0) := ⟨continuous_const,0,by simp⟩
@[fun_prop] lemma Nice.add (h:Nice f) (k:Nice g) : Nice fun x => f x+g x := …  -- left out, as it's much like another proof
lemma Nice.bmul (k:Nice g) (a:Continuous f) (h:∃ C, ∀ x, |f x| ≤ C) : Nice fun x => f x*g x := by
  obtain ⟨C,h⟩ := h; obtain ⟨b,D,k⟩ := k
  --> C : ℝ;  h : ∀ (x : E), |f x| ≤ C;  b : Continuous g;  D : ℝ;  k : ∀ (x : E), |g x| ≤ D * Wt.w x
  exact ⟨a.mul b,C*D,fun x => by rw [abs_mul,mul_assoc]; /-> x : E  ⊢ |f x| * |g x| ≤ C * (D * Wt.w x) -/ exact mul_le_mul (h x) (k x) (abs_nonneg _) ((abs_nonneg _).trans (h x))⟩
@[fun_prop] lemma Nice.cmul (c:ℝ) (h:Nice f) : Nice fun x => c*f x := h.bmul continuous_const ⟨_,fun _ => le_rfl⟩
@[fun_prop] lemma Nice.mul (h:Nice f) (k:Nice g) : Nice fun x => f x*g x := k.bmul h.1 h.bd
@[fun_prop] lemma Nice.sq (h:Nice f) : Nice fun x => f x^2 := by simpa only [pow_two] using h.mul h
@[fun_prop] lemma Nice.sub (h:Nice f) (k:Nice g) : Nice fun x => f x-g x := by simpa [sub_eq_add_neg] using h.add (k.cmul (-1))
@[fun_prop] lemma Nice.sum {ι:Type} (s:Finset ι) {f:ι → E → ℝ} (h:∀ i∈s, Nice (f i)) : Nice fun x => ∑ i∈s, f i x := …  -- left out, as it's much like another proof
def Pot (V:E → ℝ) : Prop := Integrable fun x => V x*Wt.w x
lemma Pot.const (c:ℝ) : Pot fun _:E => c := Wt.i.const_mul c
lemma Pot.add (h:Pot V) (k:Pot U) : Pot fun x => V x+U x := by simp only [Pot,add_mul]; /-> ⊢ Integrable (fun x => V x * Wt.w x + U x * Wt.w x) volume -/ exact Integrable.add h k
lemma Pot.sub (h:Pot V) (k:Pot U) : Pot fun x => V x-U x := by simp only [Pot,sub_mul]; /-> ⊢ Integrable (fun x => V x * Wt.w x - U x * Wt.w x) volume -/ exact Integrable.sub h k
lemma Pot.cmul (h:Pot V) (c:ℝ) : Pot fun x => c*V x := by simp only [Pot,mul_assoc]; /-> ⊢ Integrable (fun x => c * (V x * Wt.w x)) volume -/ exact Integrable.const_mul h c
lemma Pot.sum {ι:Type} (s:Finset ι) {f:ι → E → ℝ} (h:∀ i∈s, Pot (f i)) : Pot fun x => ∑ i∈s, f i x := by
  simp only [Pot,sum_mul]; exact integrable_finset_sum _ h
lemma Pot.bd (h:Measurable V) (k:∃ C,∀ x,|V x| ≤ C) : Pot V := Wt.i.bdd_mul h.aestronglyMeasurable (.of_forall k.choose_spec)
variable [OpensMeasurableSpace E]
lemma Nice.pot (h:Nice f) : Pot f := .bd h.1.measurable h.bd
lemma Pot.int (h:Pot V) (k:Nice f) : Integrable fun x => V x*f x := by
  obtain ⟨a,C,k⟩ := k
  --> a : Continuous f;  C : ℝ;  k : ∀ (x : E), |f x| ≤ C * Wt.w x
  refine (Integrable.bdd_mul (f:=fun x => f x/Wt.w x) (c:=C) h (a.measurable.div Wt.c.measurable).aestronglyMeasurable (.of_forall fun x => ?_)).congr (.of_forall fun x => ?_)
  --> x : E  ⊢ ‖f x / Wt.w x‖ ≤ C
  · simpa [abs_of_pos (Wt.p x),div_le_iff₀ (Wt.p x)] using k x
  --> x : E  ⊢ (fun x => f x / Wt.w x * (V x * Wt.w x)) x = (fun x => V x * f x) x
  · have := Wt.p x; dsimp; /-> this : 0 < Wt.w x  ⊢ f x / Wt.w x * (V x * Wt.w x) = V x * f x -/ field_simp
lemma Nice.int (k:Nice f) : Integrable f := by simpa using (Pot.const 1).int k
end
section
variable {E:Type} [MeasurableSpace E] {μ:Measure E} {f g:E → ℝ} {a b:ℝ}
/-- `f` is integrable with integral `a`. -/
structure HI (μ:Measure E) (f:E → ℝ) (a:ℝ) : Prop where
  i : Integrable f μ
  e : ∫ x, f x ∂μ = a
lemma MeasureTheory.Integrable.hi (h:Integrable f μ) : HI μ f (∫ x,f x ∂μ) := ⟨h,rfl⟩
lemma HI.add (h:HI μ f a) (k:HI μ g b) : HI μ (fun x => f x+g x) (a+b) := ⟨h.1.add k.1,by rw [integral_add h.1 k.1,h.2,k.2]⟩
lemma HI.sub (h:HI μ f a) (k:HI μ g b) : HI μ (fun x => f x-g x) (a-b) := ⟨h.1.sub k.1,by rw [integral_sub h.1 k.1,h.2,k.2]⟩
lemma HI.mul (h:HI μ f a) (c:ℝ) : HI μ (fun x => c*f x) (c*a) := ⟨h.1.const_mul c,by rw [integral_const_mul,h.2]⟩
lemma HI.sum {ι:Type} (s:Finset ι) {f:ι → E → ℝ} {a:ι → ℝ} (h:∀ i∈s,HI μ (f i) (a i)) : HI μ (fun x => ∑ i∈s,f i x) (∑ i∈s,a i) := …  -- left out, as it's much like another proof
lemma HI.le (h:HI μ f a) (k:HI μ g b) (l:∀ x,f x ≤ g x) : a ≤ b := h.2 ▸ k.2 ▸ integral_mono h.1 k.1 l
lemma HI.ale (h:HI μ f a) (k:HI μ g b) (l:∀ᵐ x ∂μ,f x ≤ g x) : a ≤ b := h.2 ▸ k.2 ▸ integral_mono_ae h.1 k.1 l
lemma HI.pos (h:HI μ f a) (l:∀ x,0 ≤ f x) : 0 ≤ a := h.2 ▸ integral_nonneg l
lemma HI.cg (h:HI μ f a) (l:∀ x,f x=g x) (e:a=b) : HI μ g b := by rwa [← funext l,←e]
lemma HI.bil {ι κ:Type} (s:Finset ι) (t:Finset κ) (c:ι → ℝ) (d:κ → ℝ) {f:ι → E → ℝ} {g:κ → E → ℝ} {a:ι → κ → ℝ} (h:∀ i∈s,∀ j∈t,HI μ (fun x => f i x*g j x) (a i j)) : HI μ (fun x => (∑ i∈s,c i*f i x)*∑ j∈t,d j*g j x) (∑ i∈s,∑ j∈t,c i*d j*a i j) := …  -- left out, as it's much like another proof
end
elab "issum" : tactic => do
  let t := (← Lean.instantiateMVars (← Lean.Elab.Tactic.getMainTarget)).consumeMData
  unless t.isApp && t.appArg!.headBeta.isAppOf ``Finset.sum do throwError "no"
macro "sc" : tactic => `(tactic| repeat' (issum; refine Finset.sum_congr rfl fun _ _ => ?_))
lemma mr {i n:ℕ} (h:i∈range n) : i<n := mem_range.1 h
lemma nsq (x:Space) : ‖x‖^2=x 0^2+x 1^2+x 2^2 := by simp [EuclideanSpace.norm_sq_eq,Fin.sum_univ_three]
lemma g1 {f:ℝ → ℝ} {p v:ℝ} (hp:0<p) (P a b c d e:ℝ) (h:∀ x,f (x+P)=(a+b*x+c*x^2+d*x^3+e*x^4)*exp (-p*x^2)) (hv:√(π/p)*(a+c/(2*p)+3*e/(4*p^2))=v) : HI volume f v := by
  have I (n:ℕ) : Integrable fun x:ℝ => x^n*exp (-p*x^2) := by
    simpa using integrable_rpow_mul_exp_neg_mul_sq hp (s:=n) (by linarith [n.cast_nonneg (α:=ℝ)])
  let m (n:ℕ) := ∫ x:ℝ,x^n*exp (-p*x^2)
  have J n : HI volume _ (m n) := (I n).hi
  --> J : ∀ (n : ℕ), HI volume (fun x => x ^ n * rexp (-p * x ^ 2)) (m n)
  have R (n:ℕ) : m (n+1)=n*m (n-1)/(2*p) := by
    have k := ((J (n-1)).mul n).sub ((J (n+1)).mul (2*p))
    --> k : HI volume (fun x => ↑n * (x ^ (n - 1) * rexp (-p * x ^ 2)) - 2 * p * (x ^ (n + 1) * rexp (-p * x ^ 2))) (↑n * m (n - 1) - 2 * p * m (n + 1))
    have := integral_eq_zero_of_hasDerivAt_of_integrable (fun x => ((hasDerivAt_pow n x).mul ((hasDerivAt_pow 2 x).const_mul (-p)).exp).congr_deriv (by simp; ring)) k.1 (I n)
    --> this : ∫ (x : ℝ), ↑n * (x ^ (n - 1) * rexp (-p * x ^ 2)) - 2 * p * (x ^ (n + 1) * rexp (-p * x ^ 2)) = 0
    rw [k.2] at this; field_simp; /-> this : ↑n * m (n - 1) - 2 * p * m (n + 1) = 0  ⊢ m (n + 1) * 2 * p = ↑n * m (n - 1) -/ linarith
  have z : m 0=√(π/p) := by simpa [m] using integral_gaussian p
  have k : HI volume (fun x => f (x+P)) v := ((((((J 0).mul a).add ((J 1).mul b)).add ((J 2).mul c)).add ((J 3).mul d)).add ((J 4).mul e)).cg (fun x => by rw [h]; ring) (by rw [←hv,←z]; simp [R 3,R 2,R 1,R 0]; /-> ⊢ a * m 0 + c * (m 0 / (2 * p)) + e * (3 * (m 0 / (2 * p)) / (2 * p)) = m 0 * (a + c / (2 * p) + 3 * e / (4 * p ^ 2)) -/ ring)
  exact ⟨by simpa using k.1.comp_sub_right P,by rw [←k.2,integral_add_right_eq_self]⟩
lemma p3 {f:Fin 3 → ℝ → ℝ} {a:Fin 3 → ℝ} (h:∀ k,HI volume (f k) (a k)) : HI volume (fun x:Space => ∏ k,f k (x k)) (∏ k,a k) := by
  have m := EuclideanSpace.volume_preserving_symm_measurableEquiv_toLp (Fin 3)
  refine ⟨m.integrable_comp_of_integrable (Integrable.fintype_prod fun k => (h k).1),(m.integral_comp' (fun x => ∏ k,f k (x k))).trans ?_⟩
  rw [integral_fintype_prod_volume_eq_prod]; simp only [(h _).2]
def gs (a:ℝ) (A x:Space) := exp (-a*‖x-A‖^2)
def mid (a b:ℝ) (A B:Space) : Space := (a+b)⁻¹ • (a•A+b•B)
lemma gsm {a b:ℝ} (h:0<a+b) (A B x:Space) : gs a A x*gs b B x=exp (-(a*b/(a+b))*‖A-B‖^2)*gs (a+b) (mid a b A B) x := by
  simp only [gs,←exp_add,nsq]; congr 1; simp [mid]; field_simp; ring
lemma gsp (a:ℝ) (A x:Space) : gs a A x=∏ k,exp (-a*(x k-A k)^2) := by
  simp only [gs,Fin.prod_univ_three,←exp_add,nsq]; congr 1; simp; ring
lemma ipI {a b:ℝ} (h:0<a+b) (u v s t:ℝ) (A B:Space) : HI volume (fun x => ((u+v*‖x-A‖^2)*gs a A x)*((s+t*‖x-B‖^2)*gs b B x)) (ip u v a s t b (‖A-B‖^2)) := by
  have q (u v s t A B P:ℝ) := g1 (f:=fun x => (u+v*(x-A)^2)*(s+t*(x-B)^2)*exp (-(a+b)*(x-P)^2)) h P ((u+v*(P-A)^2)*(s+t*(P-B)^2)) (2*v*(P-A)*(s+t*(P-B)^2)+2*t*(P-B)*(u+v*(P-A)^2)) (v*(s+t*(P-B)^2)+t*(u+v*(P-A)^2)+4*v*t*(P-A)*(P-B)) (2*v*t*(2*P-A-B)) (v*t) (fun x => by simp only [add_sub_cancel_right]; ring) rfl
  --> q : ∀ (u v s t A B P : ℝ), HI volume (fun x => (u + v * (x - A) ^ 2) * (s + t * (x - B) ^ 2) * rexp (-(a + b) * (x - P) ^ 2)) (√(π / (a + b)) * ((u + v * (P - A) ^ 2) * (s + t * (P - B) ^ 2) + (v * (s + t * (P - B) ^ 2) + t * (u + v * (P - A) ^ 2) + 4 * v * t * (P - A) * (P - B)) / (2 * (a + b)) + 3 * (v * t) / (4 * (a + b) ^ 2)))
  refine ((HI.sum univ fun (k:Fin 3) _ => HI.sum univ fun (l:Fin 3) _ => p3 fun m => q (if m=k then u/3 else 1) (if m=k then v else 0) (if m=l then s/3 else 1) (if m=l then t else 0) (A m) (B m) (mid a b A B m)).mul (exp (-(a*b/(a+b))*‖A-B‖^2))).cg (fun x => ?_) ?_
  --> x : Space
  --> ⊢ rexp (-(a * b / (a + b)) * ‖A - B‖ ^ 2) * ∑ i, ∑ i_1, ∏ k, ((if k = i then u / 3 else 1) + (if k = i then v else 0) * (x.ofLp k - A.ofLp k) ^ 2) * ((if k = i_1 then s / 3 else 1) + (if k = i_1 then t else 0) * (x.ofLp k - B.ofLp k) ^ 2) * rexp (-(a + b) * (x.ofLp k - (mid a b A B).ofLp k) ^ 2) = …
  · rw [mul_mul_mul_comm _ (gs a A x),gsm h,gsp]; generalize exp (_*‖A-B‖^2)=K
    --> K : ℝ
    --> ⊢ K * … = (u + v * ‖x - A‖ ^ 2) * (s + t * ‖x - B‖ ^ 2) * (K * ∏ k, rexp (-(a + b) * (x.ofLp k - (mid a b A B).ofLp k) ^ 2))
    simp only [prod_mul_distrib]; generalize (∏ k:Fin 3,exp _)=L
    --> L : ℝ
    --> ⊢ K * ∑ x_1, ∑ x_2, ((∏ x_3, ((if x_3 = x_1 then u / 3 else 1) + (if x_3 = x_1 then v else 0) * (x.ofLp x_3 - A.ofLp x_3) ^ 2)) * ∏ x_3, ((if x_3 = x_2 then s / 3 else 1) + (if x_3 = x_2 then t else 0) * (x.ofLp x_3 - B.ofLp x_3) ^ 2)) * L = … * (K * L)
    simp [Fin.sum_univ_three,Fin.prod_univ_three,nsq]; ring
  · simp only [ip,ov]; generalize exp (_*‖A-B‖^2)=K; generalize √(π/(a+b))=L
    --> K L : ℝ  ⊢ (long)
    simp [Fin.sum_univ_three,Fin.prod_univ_three,nsq,mid]; field_simp; ring
lemma ovI {a b:ℝ} (h:0<a+b) (A B:Space) : HI volume (fun x => gs a A x*gs b B x) (ov a b (‖A-B‖^2)) := by simpa [ip] using ipI h 1 0 1 0 A B
lemma gs1 {a:ℝ} (h:0≤a) (A x:Space) : gs a A x ≤ 1 := by simp [gs]; positivity
instance : Wt Space := ⟨gs 0.001 0,by unfold gs; fun_prop,fun _ => exp_pos _,gs1 (by norm_num) _,(ovI (a:=0.001) (b:=0) (by norm_num) 0 0).1.congr (.of_forall (by simp [gs]))⟩
abbrev Cf := Fin 8 → Space
instance : Wt Cf := ⟨fun x => ∏ k,Wt.w (x k),continuous_finset_prod _ fun k _ => Wt.c.comp (continuous_apply k),fun _ => prod_pos fun _ _ => Wt.p _,fun _ => prod_le_one (fun _ _ => (Wt.p _).le) fun _ _ => Wt.l _,Integrable.fintype_prod fun _ => Wt.i⟩
@[fun_prop] def Gr (f:Space → ℝ) : Prop := Continuous f ∧ ∃ c,0≤c ∧ ∀ x,|f x| ≤ exp (c*(1+‖x‖))
@[fun_prop] lemma Gr.const (c:ℝ) : Gr fun _ => c := ⟨continuous_const,|c|,abs_nonneg _,fun x => by nlinarith [add_one_le_exp (|c| *(1+‖x‖)),abs_nonneg c,norm_nonneg x]⟩
lemma Gr.co (k:Fin 3) : Gr fun x => x k := ⟨by fun_prop,1,zero_le_one,fun x => by have : |x k| ≤ ‖x‖ := PiLp.norm_apply_le x k; /-> ⊢ |(fun x => x.ofLp k) x| ≤ rexp (1 * (1 + ‖x‖)) -/ linarith [add_one_le_exp (1*(1+‖x‖))]⟩
@[fun_prop] lemma Gr.mul {f g} (h:Gr f) (k:Gr g) : Gr fun x => f x*g x := by
  obtain ⟨a,C,_,h⟩ := h; obtain ⟨b,D,_,k⟩ := k
  --> a : Continuous f;  C : ℝ;  left✝¹ : 0 ≤ C;  h : ∀ (x : Space), |f x| ≤ rexp (C * (1 + ‖x‖))
  --> b : Continuous g;  D : ℝ;  left✝ : 0 ≤ D;  k : ∀ (x : Space), |g x| ≤ rexp (D * (1 + ‖x‖))
  exact ⟨a.mul b,C+D,by positivity,fun x => by rw [abs_mul,add_mul,exp_add]; gcongr; /-> x : Space  ⊢ |f x| ≤ rexp (C * (1 + ‖x‖)) -/ exacts [h x,k x]⟩
@[fun_prop] lemma Gr.add {f g} (h:Gr f) (k:Gr g) : Gr fun x => f x+g x := by
  obtain ⟨a,C,_,h⟩ := h; obtain ⟨b,D,_,k⟩ := k
  --> a : Continuous f;  C : ℝ;  left✝¹ : 0 ≤ C;  h : ∀ (x : Space), |f x| ≤ rexp (C * (1 + ‖x‖))
  --> b : Continuous g;  D : ℝ;  left✝ : 0 ≤ D;  k : ∀ (x : Space), |g x| ≤ rexp (D * (1 + ‖x‖))
  refine ⟨a.add b,C+D+1,by positivity,fun x => ?_⟩
  --> x : Space  ⊢ |(fun x => f x + g x) x| ≤ rexp ((C + D + 1) * (1 + ‖x‖))
  have : |f x| ≤ exp ((C+D)*(1+‖x‖)) := (h x).trans (by gcongr; /-> ⊢ C ≤ C + D -/ linarith)
  have : |g x| ≤ exp ((C+D)*(1+‖x‖)) := (k x).trans (by gcongr; /-> ⊢ D ≤ C + D -/ linarith)
  rw [add_mul,exp_add]; /-> ⊢ |(fun x => f x + g x) x| ≤ rexp ((C + D) * (1 + ‖x‖)) * rexp (1 * (1 + ‖x‖)) -/ nlinarith [abs_add_le (f x) (g x),add_one_le_exp (1*(1+‖x‖)),norm_nonneg x,exp_pos ((C+D)*(1+‖x‖))]
lemma Gr.cs (k:Fin 3) (c:ℝ) : Gr fun x => x k-c := (Gr.co k).add (.const (-c))
lemma Gr.ns (A:Space) : Gr fun x => ‖x-A‖^2 := by
  have h k := (Gr.cs k (A k)).mul (Gr.cs k (A k))
  --> h : ∀ (k : Fin 3), Gr fun x => (x.ofLp k - A.ofLp k) * (x.ofLp k - A.ofLp k)
  simp only [nsq]; /-> ⊢ Gr fun x => (x - A).ofLp 0 ^ 2 + (x - A).ofLp 1 ^ 2 + (x - A).ofLp 2 ^ 2 -/ simpa [pow_two] using ((h 0).add (h 1)).add (h 2)
lemma Gr.nice {f} (h:Gr f) {a:ℝ} (ha:0.01<a) (A:Space) : Nice fun x => f x*gs a A x := by
  obtain ⟨k,c,_,h⟩ := h
  --> k : Continuous f;  c : ℝ;  left✝ : 0 ≤ c;  h : ∀ (x : Space), |f x| ≤ rexp (c * (1 + ‖x‖))
  refine ⟨by unfold gs; fun_prop,exp (c+250*c^2+‖A‖^2),fun x => ?_⟩
  --> x : Space  ⊢ |(fun x => f x * gs a A x) x| ≤ rexp (c + 250 * c ^ 2 + ‖A‖ ^ 2) * Wt.w x
  change |f x*exp _| ≤ _*exp _
  --> ⊢ |f x * rexp (-a * ‖x - A‖ ^ 2)| ≤ rexp (c + 250 * c ^ 2 + ‖A‖ ^ 2) * rexp (-1e-3 * ‖x - 0‖ ^ 2)
  rw [abs_mul,abs_exp]; grw [h x]; rw [←exp_add,←exp_add,exp_le_exp,sub_zero]
  --> ⊢ c * (1 + ‖x‖) + -a * ‖x - A‖ ^ 2 ≤ c + 250 * c ^ 2 + ‖A‖ ^ 2 + -1e-3 * ‖x‖ ^ 2
  have : ‖x‖^2 ≤ (‖x-A‖+‖A‖)^2 := by gcongr; /-> ⊢ ‖x‖ ≤ ‖x - A‖ + ‖A‖ -/ exact norm_le_norm_sub_add x A
  nlinarith [sq_nonneg (‖x‖-500*c),sq_nonneg (‖x-A‖-‖A‖),sq_nonneg ‖x-A‖,sq_nonneg ‖A‖]
lemma gsN {a:ℝ} (ha:0.01<a) (A:Space) : Nice (gs a A) := by simpa using (Gr.const 1).nice ha A
lemma coul : ∃ K,∀ A:Space,Pot (fun x => 1/‖x-A‖) ∧ ∫ x,1/‖x-A‖*Wt.w x ≤ K := by
  have h : IntegrableOn (fun x:Space => 1/‖x‖) (Metric.ball 0 1) := by
    rw [integrableOn_fun_norm_addHaar volume (f:=fun r => 1/r)]
    --> ⊢ IntegrableOn (fun y => y ^ (Module.finrank ℝ Space - 1) • (1 / y)) (Set.Ioo 0 1) volume
    refine (continuous_id.integrableOn_Icc.mono_set Set.Ioo_subset_Icc_self).congr_fun (fun x h => ?_) measurableSet_Ioo
    --> x : ℝ;  h : x ∈ Set.Ioo 0 1  ⊢ id x = x ^ (Module.finrank ℝ Space - 1) • (1 / x)
    have := h.1; simp; /-> this : 0 < x  ⊢ x = x ^ 2 * x⁻¹ -/ field_simp
  have i := h.integrable_indicator measurableSet_ball
  --> i : Integrable ((Metric.ball 0 1).indicator fun x => 1 / ‖x‖) volume
  set u := (Metric.ball (0:Space) 1).indicator fun x => 1/‖x‖ with hu
  refine ⟨(∫ x,u x)+∫ x:Space,Wt.w x,fun A => ?_⟩
  --> A : Space
  --> ⊢ (Pot fun x => 1 / ‖x - A‖) ∧ ∫ (x : Space), 1 / ‖x - A‖ * Wt.w x ≤ (∫ (x : Space), u x) + ∫ (x : Space), Wt.w x
  have j := (HI.mk (i.comp_sub_right A) (integral_sub_right_eq_self u A)).add Wt.i.hi
  --> j : HI volume (fun x => u (x - A) + Wt.w x) (∫ (x : Space), u x ∂volume + ∫ (x : Space), Wt.w x)
  have l (x:Space) : 1/‖x-A‖*Wt.w x ≤ u (x-A)+Wt.w x := by
    have := Wt.p x; have := Wt.l x; have : 0≤1/‖x-A‖ := by positivity
    simp only [hu,Set.indicator,mem_ball_zero_iff]; split_ifs with h
    --> h : ‖x - A‖ < 1  ⊢ 1 / ‖x - A‖ * Wt.w x ≤ 1 / ‖x - A‖ + Wt.w x
    · nlinarith
    --> h : ¬‖x - A‖ < 1  ⊢ 1 / ‖x - A‖ * Wt.w x ≤ 0 + Wt.w x
    · have := div_le_one_of_le₀ (not_lt.1 h) (norm_nonneg _); /-> this : 1 / ‖x - A‖ ≤ 1 -/ nlinarith
  have p : Integrable fun x => 1/‖x-A‖*Wt.w x := j.1.mono' (Measurable.aestronglyMeasurable (.mul (by fun_prop) Wt.c.measurable)) (.of_forall fun x => by have := Wt.p x; rw [norm_of_nonneg (by positivity)]; /-> x : Space;  this : 0 < Wt.w x  ⊢ 1 / ‖x - A‖ * Wt.w x ≤ u (x - A) + Wt.w x -/ exact l x)
  exact ⟨p,p.hi.le j l⟩
lemma potC (Z:ℝ) (A:Space) : Pot fun x => Z/‖x-A‖ := by simpa only [mul_one_div] using (coul.choose_spec A).1.cmul Z
lemma coul2 {E:Type} [MeasureSpace E] [SFinite (volume:Measure E)] {g:E → ℝ} (h:Integrable g) {a:E → Space} (ha:Measurable a) : Integrable fun p:Space×E => 1/‖p.1-a p.2‖*Wt.w p.1*g p.2 := by
  obtain ⟨K,k⟩ := coul
  --> K : ℝ;  k : ∀ (A : Space), (Pot fun x => 1 / ‖x - A‖) ∧ ∫ (x : Space), 1 / ‖x - A‖ * Wt.w x ≤ K
  have w := (Wt.c (E:=Space)).measurable
  --> w : Measurable Wt.w
  have m : AEStronglyMeasurable (fun p:Space×E => 1/‖p.1-a p.2‖*Wt.w p.1*g p.2) (volume.prod volume) := .mul (Measurable.aestronglyMeasurable (by fun_prop)) h.1.comp_snd
  refine (integrable_prod_iff' m).2 ⟨.of_forall fun y => Integrable.mul_const (k (a y)).1 (g y),(h.norm.const_mul K).mono' m.prod_swap.norm.integral_prod_right' (.of_forall fun y => ?_)⟩
  --> y : E  ⊢ ‖∫ (x : Space), ‖1 / ‖(x, y).1 - a (x, y).2‖ * Wt.w (x, y).1 * g (x, y).2‖‖ ≤ K * ‖g y‖
  rw [norm_of_nonneg (by positivity)]
  --> ⊢ ∫ (x : Space), ‖1 / ‖(x, y).1 - a (x, y).2‖ * Wt.w (x, y).1 * g (x, y).2‖ ≤ K * ‖g y‖
  simp only [norm_mul,norm_div,norm_one,norm_norm,norm_of_nonneg (Wt.p _).le,integral_mul_const]
  --> ⊢ (∫ (a_1 : Space), 1 / ‖a_1 - a y‖ * Wt.w a_1) * ‖g y‖ ≤ K * ‖g y‖
  gcongr; /-> ⊢ ∫ (a_1 : Space), 1 / ‖a_1 - a y‖ * Wt.w a_1 ≤ K -/ exact (k _).2
def ins (i:Fin 8) : Space×(Fin 7 → Space) ≃ᵐ Cf := (MeasurableEquiv.piFinSuccAbove (fun _ => Space) i).symm
lemma insM (i) : MeasurePreserving (ins i) := (volume_preserving_piFinSuccAbove (fun _ => Space) i).symm
@[simp] lemma insE (i p) : ins i p=Fin.insertNth i p.1 p.2 := rfl
lemma fub (i) {F:Cf → ℝ} (h:Integrable F) : ∫ x,F x=∫ z,∫ y,F (ins i (y,z)) := by
  rw [←(insM i).integral_comp']; /-> ⊢ ∫ (x : Space × (Fin 7 → Space)), F ((ins i) x) ∂volume = ∫ (z : Fin 7 → Space) (y : Space), F ((ins i) (y, z)) -/ exact integral_prod_symm _ ((insM i).integrable_comp_of_integrable h)
lemma HI.fib {F:Cf → ℝ} {a} (h:HI volume F a) (i) (k:∀ x,0≤∫ y,F (update x i y)) : 0≤a := by
  rw [←h.2,fub i h.1]; /-> ⊢ 0 ≤ ∫ (z : Fin 7 → Space) (y : Space), F ((ins i) (y, z)) -/ exact integral_nonneg fun z => by simpa using k (ins i (0,z))
lemma wins (i p) : Wt.w (ins i p)=Wt.w p.1*∏ k,Wt.w (p.2 k) := by
  change ∏ k,Wt.w (ins i p k)=_; rw [Fin.prod_univ_succAbove _ i]; /-> ⊢ Wt.w ((ins i) p i) * ∏ i_1, Wt.w ((ins i) p (i.succAbove i_1)) = Wt.w p.1 * ∏ k, Wt.w (p.2 k) -/ simp
lemma w7 : Integrable fun z:Fin 7 → Space => ∏ k,Wt.w (z k) := Integrable.fintype_prod fun _ => Wt.i
lemma Pot.at {V:Space → ℝ} (h:Pot V) (i) : Pot fun x:Cf => V (x i) := by
  rw [Pot,←(insM i).integrable_comp_emb (ins i).measurableEmbedding]
  --> ⊢ Integrable ((fun x => V (x i) * Wt.w x) ∘ ⇑(ins i)) volume
  refine (Integrable.mul_prod h w7).congr (.of_forall fun p => ?_)
  --> p : Space × (Fin 7 → Space)
  --> ⊢ (fun z => V z.1 * Wt.w z.1 * ∏ k, Wt.w (z.2 k)) p = ((fun x => V (x i) * Wt.w x) ∘ ⇑(ins i)) p
  simp only [comp,wins]; /-> ⊢ V p.1 * Wt.w p.1 * ∏ k, Wt.w (p.2 k) = V ((ins i) p i) * (Wt.w p.1 * ∏ k, Wt.w (p.2 k)) -/ simp [mul_assoc]
lemma pot2 {i j} (h:j≠i) : Pot fun x:Cf => 1/‖x i-x j‖ := by
  obtain ⟨k,rfl⟩ := Fin.exists_succAbove_eq h
  --> k : Fin 7;  h : i.succAbove k ≠ i  ⊢ Pot fun x => 1 / ‖x i - x (i.succAbove k)‖
  rw [Pot,←(insM i).integrable_comp_emb (ins i).measurableEmbedding]
  --> ⊢ Integrable ((fun x => 1 / ‖x i - x (i.succAbove k)‖ * Wt.w x) ∘ ⇑(ins i)) volume
  refine (coul2 w7 (measurable_pi_apply k)).congr (.of_forall fun p => ?_)
  --> p : Space × (Fin 7 → Space)  ⊢ (fun p => 1 / ‖p.1 - p.2 k‖ * Wt.w p.1 * ∏ k, Wt.w (p.2 k)) p = … p
  simp only [comp,wins]; /-> ⊢ … = 1 / ‖(ins i) p i - (ins i) p (i.succAbove k)‖ * (Wt.w p.1 * ∏ k, Wt.w (p.2 k)) -/ simp [mul_assoc]
lemma wup (x:Cf) (i y) : Wt.w (update x i y)=Wt.w y*∏ k∈univ\{i},Wt.w (x k) := by
  rw [←prod_update_of_mem (mem_univ i)]; /-> ⊢ Wt.w (update x i y) = ∏ x_1, update (fun k => Wt.w (x k)) i (Wt.w y) x_1 -/ exact prod_congr rfl fun k _ => by by_cases h:k=i <;> simp [h]
lemma Nice.sl {F:Cf → ℝ} (h:Nice F) (x i) : Nice fun y => F (update x i y) := by
  obtain ⟨c,C,h⟩ := h
  --> c : Continuous F;  C : ℝ;  h : ∀ (x : Cf), |F x| ≤ C * Wt.w x
  exact ⟨by fun_prop,C*∏ k∈univ\{i},Wt.w (x k),fun y => (h _).trans (by rw [wup]; /-> y : Space  ⊢ C * (Wt.w y * ∏ k ∈ univ \ {i}, Wt.w (x k)) ≤ (C * ∏ k ∈ univ \ {i}, Wt.w (x k)) * Wt.w y -/ linarith)⟩
lemma Nice.prod {f:Fin 8 → Space → ℝ} (h:∀ k,Nice (f k)) : Nice fun x:Cf => ∏ k,f k (x k) := by
  choose c C h using h
  --> c : ∀ (k : Fin 8), Continuous (f k);  C : Fin 8 → ℝ
  --> h : ∀ (k : Fin 8) (x : Space), |f k x| ≤ C k * Wt.w x
  refine ⟨by fun_prop,∏ k,C k,fun x => ?_⟩
  --> x : Cf  ⊢ |(fun x => ∏ k, f k (x k)) x| ≤ (∏ k, C k) * Wt.w x
  change _ ≤ _*∏ k,Wt.w (x k)
  --> ⊢ |(fun x => ∏ k, f k (x k)) x| ≤ (∏ k, C k) * ∏ k, Wt.w (x k)
  rw [abs_prod,←prod_mul_distrib]; gcongr; /-> x : Fin 8;  a✝ : x ∈ univ  ⊢ |f x (x✝ x)| ≤ C x * Wt.w (x✝ x) -/ apply h
section
variable {E:Type} [NormedAddCommGroup E] [NormedSpace ℝ E] [MeasureSpace E] [Wt E] {f g:E → ℝ}
structure Sm (f:E → ℝ) : Prop where
  c : ContDiff ℝ (⊤:ℕ∞) f
  n : Nice f
  d : ∀ v,Nice fun x => fderiv ℝ f x v
lemma Sm.df (h:Sm f) : Differentiable ℝ f := h.c.differentiable (by simp)
lemma niceC (c:Continuous f) (h:HasCompactSupport f) : Nice f := by
  obtain ⟨C,k⟩ := (h.mul_right (f':=fun x => (Wt.w x)⁻¹)).exists_bound_of_continuous (c.mul (Wt.c.inv₀ fun x => (Wt.p x).ne'))
  --> C : ℝ;  k : ∀ (x : E), ‖(f * fun x => (Wt.w x)⁻¹) x‖ ≤ C
  exact ⟨c,C,fun x => by simpa [abs_of_pos (Wt.p x),mul_inv_le_iff₀ (Wt.p x)] using k x⟩
lemma smC (c:ContDiff ℝ (⊤:ℕ∞) f) (h:HasCompactSupport f) : Sm f := ⟨c,niceC c.continuous h,fun v => niceC ((c.continuous_fderiv (by simp)).clm_apply continuous_const) (h.fderiv_apply ℝ v)⟩
lemma dsum {ι:Type} (s:Finset ι) (c:ι → ℝ) {f:ι → E → ℝ} (h:∀ i∈s,Sm (f i)) (x v) : fderiv ℝ (fun x => ∑ i∈s,c i*f i x) x v=∑ i∈s,c i*fderiv ℝ (f i) x v := …  -- left out, as it's much like another proof
lemma Sm.sum {ι:Type} (s:Finset ι) (c:ι → ℝ) {f:ι → E → ℝ} (h:∀ i∈s,Sm (f i)) : Sm fun x => ∑ i∈s,c i*f i x :=
  ⟨.sum fun i k => contDiff_const.mul (h i k).c,.sum _ fun i k => (h i k).n.cmul _,fun v => by simp only [dsum s c h]; /-> ⊢ Nice fun x => ∑ i ∈ s, c i * (fderiv ℝ (f i) x) v -/ exact .sum _ fun i k => ((h i k).d v).cmul _⟩
lemma Sm.add (h:Sm f) (k:Sm g) : Sm fun x => f x+g x := ⟨h.c.add k.c,h.n.add k.n,fun v => by simp only [fderiv_fun_add (h.df _) (k.df _)]; /-> ⊢ Nice fun x => (fderiv ℝ f x + fderiv ℝ g x) v -/ exact (h.d v).add (k.d v)⟩
end
def ee (k:Fin 3) : Space := EuclideanSpace.single k 1
def gd (f g:Space → ℝ) (x:Space) := ∑ k,fderiv ℝ f x (ee k)*fderiv ℝ g x (ee k)
lemma gdN {f g} (h:Sm f) (k:Sm g) : Nice (gd f g) := .sum _ fun _ _ => (h.d _).mul (k.d _)
lemma dsl {F:Cf → ℝ} (h:Differentiable ℝ F) (x i y v) : fderiv ℝ (fun y => F (update x i y)) y v=fderiv ℝ F (update x i y) (Pi.single i v) := by
  erw [((h _).hasFDerivAt.comp y (hasFDerivAt_update x (i:=i) y)).fderiv]
  --> ⊢ (fderiv ℝ F (update x i y) ∘SL ContinuousLinearMap.pi (Pi.single i (ContinuousLinearMap.id ℝ Space))) v = …
  simp only [ContinuousLinearMap.comp_apply]; congr 1; funext k; by_cases e:k=i
  --> k : Fin 8;  e : k = i
  --> ⊢ (ContinuousLinearMap.pi (Pi.single i (ContinuousLinearMap.id ℝ Space))) v k = Pi.single i v k
  · subst e; /-> ⊢ (ContinuousLinearMap.pi (Pi.single k (ContinuousLinearMap.id ℝ Space))) v k = Pi.single k v k -/ simp
  --> k : Fin 8;  e : ¬k = i
  --> ⊢ (ContinuousLinearMap.pi (Pi.single i (ContinuousLinearMap.id ℝ Space))) v k = Pi.single i v k
  · simp [e]
lemma Sm.sl {F:Cf → ℝ} (h:Sm F) (x i) : Sm fun y => F (update x i y) := ⟨h.c.comp (contDiff_update _ x i),h.n.sl x i,fun v => by simp only [dsl h.df]; /-> ⊢ Nice fun x_1 => (fderiv ℝ F (update x i x_1)) (Pi.single i v) -/ exact (h.d _).sl x i⟩
lemma gsC (a A) : ContDiff ℝ (⊤:ℕ∞) (gs a A) := (contDiff_const.mul ((contDiff_id.sub contDiff_const).norm_sq ℝ)).exp
lemma dlin (a b c:ℝ) (k) (A x v:Space) : fderiv ℝ (fun x:Space => (b+c*x k)*gs a A x) x v=(c*v k+(b+c*x k)*(-2*a*((x 0-A 0)*v 0+(x 1-A 1)*v 1+(x 2-A 2)*v 2)))*gs a A x := by
  have := (((EuclideanSpace.proj (𝕜:=ℝ) k).hasFDerivAt (x:=x)).const_mul c |>.const_add b).mul ((((hasFDerivAt_id x).sub_const A).norm_sq.const_mul (-a)).exp)
  --> this : HasFDerivAt ((fun x => b + c * (EuclideanSpace.proj k) x) * fun x => rexp (-a * ‖id x - A‖ ^ 2)) ((b + c * (EuclideanSpace.proj k) x) • rexp (-a * ‖id x - A‖ ^ 2) • -a • 2 • (innerSL ℝ) (id x - A) ∘SL ContinuousLinearMap.id ℝ Space + rexp (-a * ‖id x - A‖ ^ 2) • c • EuclideanSpace.proj k) x
  erw [this.fderiv]; simp [gs,PiLp.inner_apply,Fin.sum_univ_three]; /-> ⊢ -((b + c * x.ofLp k) * (rexp (-(a * ‖x - A‖ ^ 2)) * (a * (2 * (v.ofLp 0 * x.ofLp 0 + v.ofLp 1 * x.ofLp 1 + v.ofLp 2 * x.ofLp 2 - (v.ofLp 0 * A.ofLp 0 + v.ofLp 1 * A.ofLp 1 + v.ofLp 2 * A.ofLp 2)))))) + rexp (-(a * ‖x - A‖ ^ 2)) * (c * v.ofLp k) = (c * v.ofLp k + -((b + c * x.ofLp k) * (2 * a * …))) * rexp (-(a * ‖x - A‖ ^ 2)) -/ ring
lemma smlin {a:ℝ} (h:0.01<a) (b c:ℝ) (k A) : Sm fun x:Space => (b+c*x k)*gs a A x := by
  refine ⟨.mul (by fun_prop) (gsC a A),Gr.nice ?_ h A,fun v => ?_⟩
  on_goal 2 => simp only [dlin]; refine Gr.nice ?_ h A
  --> ⊢ Gr fun x => b + c * x.ofLp k
  repeat' with_reducible first | apply Gr.const | apply Gr.co | apply Gr.cs | apply Gr.add | apply Gr.mul
lemma gsS {a:ℝ} (h:0.01<a) (A) : Sm (gs a A) := by simpa using smlin h 1 0 0 A
def NC (n:ℕ) : Space := !₂[0,0,nz n]
lemma potE (x:Cf) : states.potential x=∑ i,((∑ j∈Iio i,1/‖x i-x j‖)-(7/‖x i-NC 0‖+2/‖x i-NC 1‖))+14/2.874 := by
  have : ‖(!₂[0,0,-0.639]-!₂[0,0,2.235]:Space)‖=2.874 := by
    rw [←sq_eq_sq₀ (norm_nonneg _) (by norm_num),nsq]; simp; /-> ⊢ (-0.639 - 2.235) ^ 2 = 2.874 ^ 2 -/ norm_num
  simp [states,Particles.restrict,molecule,coulomb,nuclei,nuclearRepulsion,NC,nz,this]; /-> ⊢ 7 * 2 / 2.874 = 14 / 2.874 -/ norm_num
lemma potP : Pot states.potential := by
  rw [funext potE]
  --> ⊢ Pot fun x => ∑ i, (∑ j < i, 1 / ‖x i - x j‖ - (7 / ‖x i - NC 0‖ + 2 / ‖x i - NC 1‖)) + 14 / 2.874
  exact (Pot.sum _ fun i _ => (Pot.sum _ fun j h => pot2 (mem_Iio.1 h).ne).sub (((potC _ _).add (potC _ _)).at i)).add (.const _)
lemma kinE (F:Cf → ℝ) (x) : kinetic states.mass F x=∑ i,∑ k,1/2*fderiv ℝ F x (Pi.single i (ee k))^2 := by
  unfold kinetic; sc; simp [states,Particles.restrict,molecule,ee]; /-> x✝³ : Fin 8;  x✝² : x✝³ ∈ univ;  x✝¹ : Fin 3;  x✝ : x✝¹ ∈ univ  ⊢ (fderiv ℝ F x) (Pi.single x✝³ (EuclideanSpace.single x✝¹ 1)) ^ 2 / 2 = 2⁻¹ * (fderiv ℝ F x) (Pi.single x✝³ (EuclideanSpace.single x✝¹ 1)) ^ 2 -/ ring
end
section
set_option maxHeartbeats 1000000
noncomputable section
open MeasureTheory Real Finset Function Numerics
abbrev Sp := Metric.sphere (0:Space) 1
def sg : Measure Sp := (volume:Measure Space).toSphere
instance : IsFiniteMeasure sg := by unfold sg; infer_instance
lemma sI (f:Sp → ℝ) (h:Continuous f:=by fun_prop) : HI sg f (∫ w,f w ∂sg) := (h.integrable_of_hasCompactSupport (.of_compactSpace _)).hi
lemma polar {f:Space → ℝ} (h:Integrable f) : HI (volume.restrict (Set.Ioi 0)) (fun r:ℝ => r^2*∫ w,f (r•w.1) ∂sg) (∫ x,f x) := by
  have m := (volume:Measure Space).measurePreserving_homeomorphUnitSphereProd
  --> m : MeasurePreserving (⇑(homeomorphUnitSphereProd Space)) (Measure.comap Subtype.val volume) (volume.toSphere.prod (Measure.volumeIoiPow (Module.finrank ℝ Space - 1)))
  rw [show Module.finrank ℝ Space-1=2 by simp] at m
  --> m : MeasurePreserving (⇑(homeomorphUnitSphereProd Space)) (Measure.comap Subtype.val volume) (volume.toSphere.prod (Measure.volumeIoiPow 2))
  let F (p:Sp×Set.Ioi (0:ℝ)) := f (p.2.1•p.1.1)
  have e (x) : F (homeomorphUnitSphereProd Space x)=f x.1 := by
    have : ‖x.1‖≠0 := norm_ne_zero_iff.2 x.2
    simp [F,smul_smul,this]
  have ms : MeasurableSet ({0}ᶜ:Set Space) := by measurability
  have i : Integrable F (sg.prod (Measure.volumeIoiPow 2)) := by
    refine (m.integrable_comp_emb (Homeomorph.measurableEmbedding _)).1 ?_
    --> ⊢ Integrable (F ∘ ⇑(homeomorphUnitSphereProd Space)) (Measure.comap Subtype.val volume)
    simp only [comp_def,e]; /-> ⊢ Integrable (fun x => f ↑x) (Measure.comap Subtype.val volume) -/ exact (integrableOn_iff_comap_subtypeVal ms).1 h.integrableOn
  have k := m.integral_comp (Homeomorph.measurableEmbedding _) F
  --> k : ∫ (x : ↑{0}ᶜ), F ((homeomorphUnitSphereProd Space) x) ∂Measure.comap Subtype.val volume = ∫ (y : ↑(Metric.sphere 0 1) × ↑(Set.Ioi 0)), F y ∂volume.toSphere.prod (Measure.volumeIoiPow 2)
  simp only [e] at k; rw [integral_subtype_comap ms,restrict_compl_singleton] at k
  --> k : ∫ (x : Space), f x ∂volume = …
  constructor
  --> ⊢ Integrable (fun r => r ^ 2 * ∫ (w : ↑Sp), f (r • ↑w) ∂sg) (volume.restrict (Set.Ioi 0))
  · have := i.integral_prod_right
    --> this : Integrable (fun y => ∫ (x : ↑Sp), F (x, y) ∂sg) (Measure.volumeIoiPow 2)
    rw [Measure.volumeIoiPow,integrable_withDensity_iff_integrable_smul' (by fun_prop) (by simp)] at this
    --> this : Integrable (fun x => (ENNReal.ofReal (↑x ^ 2)).toReal • ∫ (x_1 : ↑Sp), F (x_1, x) ∂sg) (Measure.comap Subtype.val volume)
    refine (integrableOn_iff_comap_subtypeVal measurableSet_Ioi).2 ?_
    --> ⊢ Integrable ((fun r => r ^ 2 * ∫ (w : ↑Sp), f (r • ↑w) ∂sg) ∘ Subtype.val) (Measure.comap Subtype.val volume)
    simpa [comp_def,F,ENNReal.toReal_ofReal (sq_nonneg _)] using this
  --> ⊢ ∫ (x : ℝ) in Set.Ioi 0, x ^ 2 * ∫ (w : ↑Sp), f (x • ↑w) ∂sg = ∫ (x : Space), f x
  · rw [k,←sg,integral_prod_symm _ i,Measure.volumeIoiPow,integral_withDensity_eq_integral_toReal_smul (by fun_prop) (by simp),←integral_subtype_comap measurableSet_Ioi]
    --> ⊢ ∫ (x : ↑(Set.Ioi 0)), ↑x ^ 2 * ∫ (w : ↑Sp), f (↑x • ↑w) ∂sg ∂Measure.comap Subtype.val volume = ∫ (x : ↑(Set.Ioi 0)), (ENNReal.ofReal (↑x ^ 2)).toReal • ∫ (x_1 : ↑Sp), F (x_1, x) ∂sg ∂Measure.comap Subtype.val volume
    simp [F,ENNReal.toReal_ofReal (sq_nonneg _)]
lemma dz {f:Space → ℝ} (h:Sm f) (v) : HI volume (fun x => fderiv ℝ f x v) 0 := by
  refine ⟨(h.d v).int,?_⟩
  --> ⊢ ∫ (x : Space), (fderiv ℝ f x) v = 0
  simpa using integral_mul_fderiv_eq_neg_fderiv_mul_of_integrable (μ:=volume) (f:=fun _ => (1:ℝ)) (g:=f) (v:=v) (by simp) (by simpa using (h.d v).int) (by simpa using h.n.int) (by simp) (fun x _ => h.df x)
def rv (k:Fin 3) (x:Space) : Space := x k•ee (k+1)-x (k+1)•ee k
def LL (k) (f:Space → ℝ) (x) := fderiv ℝ f x (rv k x)
abbrev CD (f:Space → ℝ) := ContDiff ℝ (⊤:ℕ∞) f
lemma cdd {f} (h:CD f) (x) : DifferentiableAt ℝ f x := h.differentiable (by simp) x
lemma LLc {f} (h:CD f) (k) : CD (LL k f) := (h.fderiv_right (by simp)).clm_apply (by unfold rv; /-> ⊢ ContDiff ℝ ↑⊤ fun x => x.ofLp k • ee (k + 1) - x.ofLp (k + 1) • ee k -/ fun_prop)
lemma LLm {f g} (h:CD f) (l:CD g) (k) : LL k (fun x => f x*g x)=fun x => f x*LL k g x+g x*LL k f x := by
  ext x; /-> x : Space  ⊢ LL k (fun x => f x * g x) x = f x * LL k g x + g x * LL k f x -/ simp [LL,fderiv_fun_mul (cdd h x) (cdd l x)]
lemma dco (k) (x v:Space) : fderiv ℝ (fun x:Space => x k) x v=v k := by erw [(EuclideanSpace.proj (𝕜:=ℝ) k).fderiv]; rfl
lemma LLa {f g} (h:CD f) (l:CD g) (k) : LL k (fun x => f x+g x)=fun x => LL k f x+LL k g x := by
  ext x; simp [LL,fderiv_fun_add (cdd h x) (cdd l x)]
lemma LL3 {f} (h:CD f) (c:HasCompactSupport f) (k) : HI volume (LL k f) 0 := by
  have C (j) : CD fun x => x j := by unfold CD; /-> ⊢ ContDiff ℝ ↑⊤ fun x => x.ofLp j -/ fun_prop
  have a (j v) := dz (smC ((C j).mul h) c.mul_left) v
  --> a : ∀ (j : Fin 3) (v : Space), HI volume (fun x => (fderiv ℝ (fun x => x.ofLp j * f x) x) v) 0
  refine ((a k (ee (k+1))).sub (a (k+1) (ee k))).cg (fun x => ?_) (by simp)
  --> x : Space
  --> ⊢ (fderiv ℝ (fun x => x.ofLp k * f x) x) (ee (k + 1)) - (fderiv ℝ (fun x => x.ofLp (k + 1) * f x) x) (ee k) = LL k f x
  simp [fderiv_fun_mul (cdd (C _) x) (cdd h x),dco,LL,rv,ee]
lemma LL0 {f} (h:CD f) (k) : ∫ w,LL k f w.1 ∂sg=0 := by
  have lc := (LLc h k).continuous
  --> lc : Continuous (LL k f)
  let u (r:ℝ) := ∫ w,LL k f (r•w.1) ∂sg
  have uc : Continuous u := by simpa using continuous_parametric_integral_of_continuous (μ:=sg) (f:=fun (r:ℝ) (w:Sp) => LL k f (r•w.1)) (by fun_prop) isCompact_univ
  suffices u 1=0 by simpa [u]
  by_contra ne
  --> ne : ¬u 1 = 0  ⊢ False
  have op : {s:ℝ | 0<u 1*u √s}∈nhds 1 := (isOpen_lt continuous_const (by fun_prop)).mem_nhds (by simpa using ne)
  obtain ⟨b,b1,b2,b3,b4,b5⟩ := exists_contDiff_tsupport_subset (n:=⊤) op
  --> b : ℝ → ℝ;  b1 : tsupport b ⊆ {s | 0 < u 1 * u √s};  b2 : HasCompactSupport b;  b3 : ContDiff ℝ (↑⊤) b
  --> b4 : Set.range b ⊆ Set.Icc 0 1;  b5 : b 1 = 1
  have B : CD fun x => b (‖x‖^2) := b3.comp (contDiff_norm_sq ℝ)
  have Bc : HasCompactSupport fun x:Space => b (‖x‖^2) := by
    obtain ⟨R,hR⟩ := b2.isCompact.bddAbove
    --> R : ℝ;  hR : R ∈ upperBounds (tsupport b)
    refine .intro (isCompact_closedBall 0 (R+1)) fun x hx => ?_
    --> x : Space;  hx : x ∉ Metric.closedBall 0 (R + 1)  ⊢ b (‖x‖ ^ 2) = 0
    by_contra n; have := hR (subset_tsupport _ n); simp at hx; /-> n : ¬b (‖x‖ ^ 2) = 0;  this : ‖x‖ ^ 2 ≤ R;  hx : R + 1 < ‖x‖  ⊢ False -/ nlinarith [sq_nonneg (‖x‖-1),norm_nonneg x]
  have z (x) : LL k (fun x => b (‖x‖^2)) x=0 := by
    unfold LL; erw [((b3.differentiable (by simp) _).hasDerivAt.comp_hasFDerivAt x (hasFDerivAt_id x).norm_sq).fderiv]
    --> ⊢ (deriv b (‖id x‖ ^ 2) • 2 • (innerSL ℝ) (id x) ∘SL ContinuousLinearMap.id ℝ Space) (rv k x) = 0
    simp [inner_sub_right,inner_smul_right,rv,ee,EuclideanSpace.inner_single_right]; /-> ⊢ deriv b (‖x‖ ^ 2) = 0 ∨ x.ofLp k * x.ofLp (k + 1) - x.ofLp (k + 1) * x.ofLp k = 0 -/ first | ring1 | (right; ring1)
  have i := LL3 (B.mul h) Bc.mul_right k
  --> i : HI volume (LL k fun x => b (‖x‖ ^ 2) * f x) 0
  have p := (polar i.1).mul (u 1)
  --> p : HI (volume.restrict (Set.Ioi 0)) (fun x => u 1 * (x ^ 2 * ∫ (w : ↑Sp), LL k (fun x => b (‖x‖ ^ 2) * f x) (x • ↑w) ∂sg)) (u 1 * ∫ (x : Space), LL k (fun x => b (‖x‖ ^ 2) * f x) x)
  rw [i.2] at p
  --> p : HI (volume.restrict (Set.Ioi 0)) … (u 1 * 0)
  have q : HI (volume.restrict (Set.Ioi 0)) (fun r => r^2*b (r^2)*(u 1*u r)) 0 := p.cg (fun r => by simp [LLm B h,z,norm_smul,integral_const_mul,u]; ring) (by simp)
  have ae := (integral_eq_zero_iff_of_nonneg_ae (by
    --> ⊢ 0 ≤ᵐ[volume.restrict (Set.Ioi 0)] fun r => r ^ 2 * b (r ^ 2) * (u 1 * u r)
    filter_upwards [ae_restrict_mem measurableSet_Ioi] with r (hr:0<r)
    --> r : ℝ;  hr : 0 < r  ⊢ 0 r ≤ r ^ 2 * b (r ^ 2) * (u 1 * u r)
    by_cases e:b (r^2)=0
    --> e : b (r ^ 2) = 0
    · simp [e]
    --> e : ¬b (r ^ 2) = 0
    have := b1 (subset_tsupport _ e); simp only [Set.mem_setOf_eq,sqrt_sq hr.le] at this
    --> this : 0 < u 1 * u r
    have := (b4 ⟨r^2,rfl⟩).1; dsimp; positivity) q.1).1 q.2
  --> ae : (fun r => r ^ 2 * b (r ^ 2) * (u 1 * u r)) =ᵐ[volume.restrict (Set.Ioi 0)] 0
  have bc := b3.continuous
  --> bc : Continuous b
  have := Measure.eqOn_open_of_ae_eq ae isOpen_Ioi (by fun_prop) continuousOn_const (x:=1) (by simp)
  --> this : (fun r => r ^ 2 * b (r ^ 2) * (u 1 * u r)) 1 = 0 1
  simp [b5,ne] at this
lemma LLp {f g} (h:CD f) (l:CD g) (k) : HI sg (fun w => f w.1*LL k g w.1+g w.1*LL k f w.1) 0 := by
  have := (LLc (h.mul l) k).continuous
  --> this : Continuous (LL k fun x => f x * g x)
  exact (sI fun w => LL k (fun x => f x*g x) w.1).cg (by simp [LLm h l]) (LL0 (h.mul l) k)
abbrev Po := MvPolynomial (Fin 3) ℝ
def pe (p:Po) (x:Space) := MvPolynomial.eval (fun k => x k) p
lemma peC (p) : CD (pe p) := by
  unfold CD pe
  --> ⊢ ContDiff ℝ ↑⊤ fun x => (MvPolynomial.eval fun k => x.ofLp k) p
  induction p using MvPolynomial.induction_on <;> simp <;> fun_prop
def PD (k:Fin 3) : Derivation ℝ Po Po := (.X k:Po)•MvPolynomial.pderiv (k+1)-(.X (k+1):Po)•MvPolynomial.pderiv k
lemma peL (k p) : LL k (pe p)=pe (PD k p) := …  -- left out, as it's proved elsewhere
def ps : Po →ₐ[ℝ] C(Sp,ℝ) := MvPolynomial.aeval fun k => ⟨fun w => w.1 k,by fun_prop⟩
lemma psE (p) (w:Sp) : pe p w.1=ps p w := by
  unfold pe ps; /-> ⊢ (MvPolynomial.eval fun k => (↑w).ofLp k) p = ((MvPolynomial.aeval fun k => { toFun := fun w => (↑w).ofLp k, continuous_toFun := ⋯ }) p) w -/ induction p using MvPolynomial.induction_on <;> simp_all
def L2 : Po →ₗ[ℝ] Po := -∑ k,(PD k).toLinearMap ∘ₗ (PD k).toLinearMap
lemma sp1 (w:Sp) : w.1 0^2+w.1 1^2+w.1 2^2=1 := by rw [←nsq]; simp
def mo (a b c:ℕ) : Po := .X 0^a*.X 1^b*.X 2^c
lemma L2m (a b c:ℕ) : ps (L2 (mo a b c))=((a+b+c)*(a+b+c+1):ℝ)•ps (mo a b c)-((a*(a-1):ℝ)•ps (mo (a-2) b c)+(b*(b-1):ℝ)•ps (mo a (b-2) c)+(c*(c-1):ℝ)•ps (mo a b (c-2))) := by
  ext w
  --> w : ↑Sp  ⊢ (ps (L2 (mo a b c))) w = (… - …) w
  have e (u v:ℝ) : u-v=u-(w.1 0^2+w.1 1^2+w.1 2^2)*v := by rw [sp1,one_mul]
  rw [ContinuousMap.sub_apply,e]
  --> ⊢ (ps (L2 (mo a b c))) w = (… • ps (mo a b c)) w - ((↑w).ofLp 0 ^ 2 + (↑w).ofLp 1 ^ 2 + (↑w).ofLp 2 ^ 2) * … w
  have x (k j) : PD k (.X j)=(if j=k+1 then .X k else 0)-(if j=k then .X (k+1) else 0) := by fin_cases k <;> fin_cases j <;> simp [PD]
  simp [L2,mo,Fin.sum_univ_three,x,ps]
  rcases a with _|_|a <;> rcases b with _|_|b <;> rcases c with _|_|c <;> simp [show ∀ n:ℕ,n+1+1-2=n from fun _ => rfl] <;> ring
def si : C(Sp,ℝ) →L[ℝ] Lp ℝ 2 sg := ContinuousMap.toLp 2 sg ℝ
lemma siI (f g:C(Sp,ℝ)) : HI sg (fun w => f w*g w) (inner ℝ (si f) (si g)) := (sI fun w => f w*g w).cg (fun _ => rfl) (by simp [si,ContinuousMap.inner_toLp,mul_comm])
def pl : Po →ₗ[ℝ] Lp ℝ 2 sg := si.toLinearMap ∘ₗ ps.toLinearMap
def rsx {f:Space → ℝ} (h:CD f) : C(Sp,ℝ) := ⟨fun w => f w.1,h.continuous.comp continuous_subtype_val⟩
lemma green {f} (h:CD f) (p) : HI sg (fun w => ∑ k,LL k f w.1*ps (PD k p) w) (inner ℝ (si (rsx h)) (pl (L2 p))) :=
  ((HI.sum univ fun k _ => LLp h (peC (PD k p)) k).add (siI (rsx h) (ps (L2 p)))).cg (fun w => by simp [peL,psE,L2,Fin.sum_univ_three,rsx]; ring) (by simp [pl])
lemma greenP (q p) : HI sg (fun w => ∑ k,ps (PD k q) w*ps (PD k p) w) (inner ℝ (pl q) (pl (L2 p))) := by
  have : rsx (peC q)=ps q := by ext; /-> a✝ : ↑Sp  ⊢ (rsx ⋯) a✝ = (ps q) a✝ -/ exact psE _ _
  simpa [peL,psE,this,pl] using green (peC q) p
lemma L2s (q p) : inner ℝ (pl q) (pl (L2 p))=inner ℝ (pl p) (pl (L2 q)) := by rw [←(greenP _ _).2,←(greenP _ _).2]; /-> ⊢ ∫ (x : ↑Sp), ∑ k, (ps ((PD k) q)) x * (ps ((PD k) p)) x ∂sg = ∫ (x : ↑Sp), ∑ k, (ps ((PD k) p)) x * (ps ((PD k) q)) x ∂sg -/ simp only [mul_comm]
def Eg (n:ℕ) : Submodule ℝ Po := LinearMap.ker (pl ∘ₗ L2-(n*(n+1):ℝ)•pl)
lemma EgE {n p} : p∈Eg n ↔ pl (L2 p)=(n*(n+1):ℝ)•pl p := by simp [Eg,sub_eq_zero]
lemma Eg0 {p} (n) (h:pl p=0) : p∈Eg n := by
  have := L2s (L2 p) p
  --> this : inner ℝ (pl (L2 p)) (pl (L2 p)) = inner ℝ (pl p) (pl (L2 (L2 p)))
  rw [h,inner_zero_left,inner_self_eq_zero] at this; /-> this : pl (L2 p) = 0 -/ simp [EgE,h,this]
lemma E1 : 1∈Eg 0 := by simp [EgE,L2]
lemma EX (k) : .X k∈Eg 1 := by
  have : L2 (.X k)=.X k+.X k := by fin_cases k <;> simp [L2,Fin.sum_univ_three,PD]
  rw [EgE,this,map_add]; push_cast; /-> ⊢ pl (MvPolynomial.X k) + pl (MvPolynomial.X k) = (1 * (1 + 1)) • pl (MvPolynomial.X k) -/ module
def Eh (K:Submodule ℝ Po) (n:ℕ) := Eg n ⊓ if n<2 then K else ⊤
def Eb (K) (n:ℕ) := ⨆ k<n,Eh K k
lemma Ebm {K m n} (h:m≤n) : Eb K m ≤ Eb K n := biSup_mono fun _ k => k.trans_le h
lemma Egb {K m n} (h:m<n) : Eh K m ≤ Eb K n := le_biSup (Eh K) h
lemma moE {K:Submodule ℝ Po} (k0:1∈K) (k1:∀ k,.X k∈K) (n) : ∀ a b c,a+b+c<n → mo a b c∈Eb K n := by
  induction n with
  --> ⊢ ∀ (a b c : ℕ), a + b + c < 0 → mo a b c ∈ Eb K 0
  | zero => simp
  | succ n ih =>
    --> ih : ∀ (a b c : ℕ), a + b + c < n → mo a b c ∈ Eb K n
    --> ⊢ ∀ (a b c : ℕ), a + b + c < n + 1 → mo a b c ∈ Eb K (n + 1)
    intro a b c h
    --> a b c : ℕ;  h : a + b + c < n + 1
    by_cases l:a+b+c<n
    --> l : a + b + c < n
    · exact Ebm (by omega) (ih _ _ _ l)
    --> l : ¬a + b + c < n
    have e : (a+b+c:ℝ)=n := by norm_cast; /-> ⊢ a + b + c = n -/ omega
    by_cases n2:n<2
    --> n2 : n < 2
    · refine Egb n.lt_succ_self ?_
      --> ⊢ mo a b c ∈ Eh K n
      obtain rfl : a+b+c=n := by omega
      --> ⊢ mo a b c ∈ Eh K (a + b + c)
      rw [Eh,if_pos n2]
      --> ⊢ mo a b c ∈ Eg (a + b + c) ⊓ K
      rcases (by omega : a=0∧b=0∧c=0 ∨ a=1∧b=0∧c=0 ∨ a=0∧b=1∧c=0 ∨ a=0∧b=0∧c=1) with ⟨rfl,rfl,rfl⟩|⟨rfl,rfl,rfl⟩|⟨rfl,rfl,rfl⟩|⟨rfl,rfl,rfl⟩ <;> simp [mo,k0,k1,E1,EX]
    --> n2 : ¬n < 2
    have t (a:ℕ) (p:Po) (h:2≤a → p∈Eb K n) : (a*(a-1):ℝ)•p∈Eb K n := by
      rcases a with _|_|a; simp; simp; /-> h : 2 ≤ a + 1 + 1 → p ∈ Eb K n  ⊢ (↑(a + 1 + 1) * (↑(a + 1 + 1) - 1)) • p ∈ Eb K n -/ exact Submodule.smul_mem _ _ (h (by omega))
    have m := add_mem (add_mem (t a _ fun _ => ih (a-2) b c (by omega)) (t b _ fun _ => ih a (b-2) c (by omega))) (t c _ fun _ => ih a b (c-2) (by omega))
    --> m : (↑a * (↑a - 1)) • mo (a - 2) b c + (↑b * (↑b - 1)) • mo a (b - 2) c + (↑c * (↑c - 1)) • mo a b (c - 2) ∈ Eb K n
    have s : Eb K n ≤ ((Eb K n).map (pl ∘ₗ L2-(n*(n+1):ℝ)•pl)).comap pl := by
      refine iSup₂_le fun k hk p hp => ⟨(k*(k+1)-n*(n+1):ℝ)⁻¹•p,Submodule.smul_mem _ _ (Egb hk hp),?_⟩
      --> k : ℕ;  hk : k < n;  p : Po;  hp : p ∈ Eh K k
      --> ⊢ (pl ∘ₗ L2 - (↑n * (↑n + 1)) • pl) ((↑k * (↑k + 1) - ↑n * (↑n + 1))⁻¹ • p) = pl p
      have : (k:ℝ)<n := by exact_mod_cast hk
      rw [map_smul]; simp only [LinearMap.sub_apply,LinearMap.comp_apply,LinearMap.smul_apply,EgE.1 hp.1,←sub_smul]
      --> ⊢ (↑k * (↑k + 1) - ↑n * (↑n + 1))⁻¹ • (↑k * (↑k + 1) - ↑n * (↑n + 1)) • pl p = pl p
      exact inv_smul_smul₀ (by nlinarith [k.cast_nonneg (α:=ℝ)]) _
    obtain ⟨q,hq,k⟩ := s m
    --> q : Po;  hq : q ∈ ↑(Eb K n)
    --> k : (pl ∘ₗ L2 - (↑n * (↑n + 1)) • pl) q = pl ((↑a * (↑a - 1)) • mo (a - 2) b c + (↑b * (↑b - 1)) • mo a (b - 2) c + (↑c * (↑c - 1)) • mo a b (c - 2))
    refine (Submodule.add_mem_iff_left _ (Ebm n.le_succ hq)).1 (Egb n.lt_succ_self ?_)
    --> ⊢ mo a b c + q ∈ Eh K n
    rw [Eh,if_neg n2,inf_top_eq,Eg,LinearMap.mem_ker,map_add,k]; simp [pl,L2m,e]; /-> ⊢ -((↑c * (↑c - 1)) • si (ps (mo a b (c - 2)))) + (-((↑b * (↑b - 1)) • si (ps (mo a (b - 2) c))) + -((↑a * (↑a - 1)) • si (ps (mo (a - 2) b c)))) + ((↑a * (↑a - 1)) • si (ps (mo (a - 2) b c)) + (↑b * (↑b - 1)) • si (ps (mo a (b - 2) c)) + (↑c * (↑c - 1)) • si (ps (mo a b (c - 2)))) = 0 -/ try module
lemma Eall {K:Submodule ℝ Po} (k0:1∈K) (k1:∀ k,.X k∈K) (p:Po) : p∈⨆ n,Eh K n := by
  induction p using MvPolynomial.induction_on' with
  --> p q : MvPolynomial (Fin 3) ℝ;  a : p ∈ ⨆ n, Eh K n;  b : q ∈ ⨆ n, Eh K n  ⊢ p + q ∈ ⨆ n, Eh K n
  | add p q a b => exact add_mem a b
  | monomial u a =>
    --> u : Fin 3 →₀ ℕ;  a : ℝ  ⊢ (MvPolynomial.monomial u) a ∈ ⨆ n, Eh K n
    have : MvPolynomial.monomial u a=a•mo (u 0) (u 1) (u 2) := by simp [MvPolynomial.monomial_eq,Fin.prod_univ_three,mo,MvPolynomial.smul_eq_C_mul]
    rw [this]; /-> ⊢ a • mo (u 0) (u 1) (u 2) ∈ ⨆ n, Eh K n -/ exact Submodule.smul_mem _ _ ((iSup₂_le fun k _ => le_iSup (Eh K) k : Eb K _ ≤ _) (moE k0 k1 _ _ _ _ (Nat.lt_succ_self _)))
lemma plD : DenseRange pl := by
  have : DenseRange ps := by
    have := ContinuousMap.subalgebra_topologicalClosure_eq_top_of_separatesPoints ps.range (fun x y h => by
      --> x y : ↑Sp;  h : x ≠ y  ⊢ ∃ f ∈ (fun f => ⇑f) '' ↑ps.range, f x ≠ f y
      obtain ⟨k,hk⟩ : ∃ k,x.1 k≠y.1 k := by contrapose! h; ext k; /-> h : ∀ (k : Fin 3), (↑x).ofLp k = (↑y).ofLp k;  k : Fin 3  ⊢ (↑x).ofLp k = (↑y).ofLp k -/ exact h k
      exact ⟨_,⟨ps (.X k),⟨_,rfl⟩,rfl⟩,by simpa [ps] using hk⟩)
    --> this : ps.range.topologicalClosure = ⊤
    intro f; /-> f : C(↑Sp, ℝ)  ⊢ f ∈ closure (Set.range ⇑ps) -/ exact (this.ge trivial : f∈ps.range.topologicalClosure)
  exact (ContinuousMap.toLp_denseRange ℝ sg ℝ (p:=2) (by simp)).comp this si.continuous
lemma Eor {m n p q} (h:p∈Eg m) (k:q∈Eg n) (e:m≠n) : inner ℝ (pl p) (pl q)=0 := by
  have := L2s q p
  --> this : inner ℝ (pl q) (pl (L2 p)) = inner ℝ (pl p) (pl (L2 q))
  rw [EgE.1 h,EgE.1 k,inner_smul_right,inner_smul_right,real_inner_comm] at this
  --> this : ↑m * (↑m + 1) * inner ℝ (pl p) (pl q) = ↑n * (↑n + 1) * inner ℝ (pl p) (pl q)
  by_contra z; have := mul_right_cancel₀ z this; norm_cast at this
  --> z : ¬inner ℝ (pl p) (pl q) = 0;  this : m * (m + 1) = n * (n + 1)  ⊢ False
  rcases e.lt_or_gt with h|h <;> nlinarith
end
section
set_option maxHeartbeats 1000000
noncomputable section
open MeasureTheory Real Finset Function Numerics
lemma poi0 (v) (D:ℝ) (h0:inner ℝ v (pl 1)=0) (h1:∀ k,inner ℝ v (pl (.X k))=0) (h:∀ p,2*inner ℝ v (pl (L2 p))-inner ℝ (pl p) (pl (L2 p))≤D) : 6*inner ℝ v v≤D := by
  suffices ∀ u,12*inner ℝ v u-6*inner ℝ u u≤D by linarith [this v]
  intro u; refine plD.induction_on u (isClosed_le (by fun_prop) continuous_const) fun q => ?_
  --> u : ↥(Lp ℝ 2 sg);  q : Po  ⊢ 12 * inner ℝ v (pl q) - 6 * inner ℝ (pl q) (pl q) ≤ D
  obtain ⟨f,hf,rfl⟩ := (Submodule.mem_iSup_iff_exists_finsupp _ _).1 (Eall (K:=LinearMap.ker ((innerSL ℝ v).toLinearMap ∘ₗ pl)) h0 h1 q)
  --> f : ℕ →₀ Po;  hf : ∀ (i : ℕ), f i ∈ Eh (↑((innerSL ℝ) v) ∘ₗ pl).ker i
  --> ⊢ 12 * inner ℝ v (pl (f.sum fun _i xi => xi)) - 6 * inner ℝ (pl (f.sum fun _i xi => xi)) (pl (f.sum fun _i xi => xi)) ≤ D
  have o (a b:ℕ → ℝ) : inner ℝ (∑ n∈f.support,a n•pl (f n)) (∑ n∈f.support,b n•pl (f n))=∑ n∈f.support,a n*b n*‖pl (f n)‖^2 := by
    rw [sum_inner]; refine sum_congr rfl fun n hn => ?_
    --> n : ℕ;  hn : n ∈ f.support
    --> ⊢ inner ℝ (a n • pl (f n)) (∑ n ∈ f.support, b n • pl (f n)) = a n * b n * ‖pl (f n)‖ ^ 2
    rw [inner_sum,sum_eq_single_of_mem n hn]
    --> ⊢ inner ℝ (a n • pl (f n)) (b n • pl (f n)) = a n * b n * ‖pl (f n)‖ ^ 2
    · rw [real_inner_smul_left,real_inner_smul_right,real_inner_self_eq_norm_sq,mul_assoc]
    --> ⊢ ∀ b_1 ∈ f.support, b_1 ≠ n → inner ℝ (a n • pl (f n)) (b b_1 • pl (f b_1)) = 0
    · intro m _ e; rw [real_inner_smul_left,real_inner_smul_right,Eor (hf n).1 (hf m).1 e.symm]; /-> m : ℕ;  a✝ : m ∈ f.support;  e : m ≠ n  ⊢ a n * (b m * 0) = 0 -/ simp
  refine le_trans ?_ (h (∑ n∈f.support,(if n<2 then 0 else 6/(n*(n+1)):ℝ)•f n))
  --> ⊢ … ≤ 2 * inner ℝ v (pl (L2 (∑ n ∈ f.support, (if n < 2 then 0 else 6 / (↑n * (↑n + 1))) • f n))) - inner ℝ (pl (∑ n ∈ f.support, (if n < 2 then 0 else 6 / (↑n * (↑n + 1))) • f n)) (pl (L2 (∑ n ∈ f.support, (if n < 2 then 0 else 6 / (↑n * (↑n + 1))) • f n)))
  have o1 := o 1 1; simp only [Pi.one_apply,one_smul] at o1
  --> o1 : inner ℝ (∑ x ∈ f.support, pl (f x)) (∑ x ∈ f.support, pl (f x)) = ∑ x ∈ f.support, 1 * 1 * ‖pl (f x)‖ ^ 2
  simp only [Finsupp.sum,map_sum,map_smul,EgE.1 (hf _).1,smul_smul]; rw [o,o1]
  --> ⊢ 12 * inner ℝ v (∑ x ∈ f.support, pl (f x)) - 6 * ∑ x ∈ f.support, 1 * 1 * ‖pl (f x)‖ ^ 2 ≤ 2 * inner ℝ v (∑ x ∈ f.support, ((if x < 2 then 0 else 6 / (↑x * (↑x + 1))) * (↑x * (↑x + 1))) • pl (f x)) - ∑ n ∈ f.support, … * (… * (↑n * (↑n + 1))) * ‖pl (f n)‖ ^ 2
  simp only [inner_sum,real_inner_smul_right,mul_sum,←sum_sub_distrib]
  --> ⊢ ∑ x ∈ f.support, (12 * inner ℝ v (pl (f x)) - 6 * (1 * 1 * ‖pl (f x)‖ ^ 2)) ≤ ∑ x ∈ f.support, (2 * (… * (↑x * (↑x + 1)) * inner ℝ v (pl (f x))) - (if x < 2 then 0 else 6 / (↑x * (↑x + 1))) * ((if x < 2 then 0 else 6 / (↑x * (↑x + 1))) * (↑x * (↑x + 1))) * ‖pl (f x)‖ ^ 2)
  refine sum_le_sum fun n _ => ?_
  --> n : ℕ;  x✝ : n ∈ f.support
  --> ⊢ 12 * inner ℝ v (pl (f n)) - 6 * (1 * 1 * ‖pl (f n)‖ ^ 2) ≤ 2 * ((if n < 2 then 0 else 6 / (↑n * (↑n + 1))) * (↑n * (↑n + 1)) * inner ℝ v (pl (f n))) - (if n < 2 then 0 else 6 / (↑n * (↑n + 1))) * ((if n < 2 then 0 else 6 / (↑n * (↑n + 1))) * (↑n * (↑n + 1))) * ‖pl (f n)‖ ^ 2
  split_ifs with l
  --> l : n < 2
  --> ⊢ … ≤ 2 * (0 * (↑n * (↑n + 1)) * inner ℝ v (pl (f n))) - 0 * (0 * (↑n * (↑n + 1))) * ‖pl (f n)‖ ^ 2
  · have := (hf n).2; rw [if_pos l] at this
    --> this : f n ∈ ↑(↑((innerSL ℝ) v) ∘ₗ pl).ker
    have : inner ℝ v (pl (f n))=0 := this
    simp [this]
  --> l : ¬n < 2
  --> ⊢ … ≤ 2 * (6 / (↑n * (↑n + 1)) * (↑n * (↑n + 1)) * inner ℝ v (pl (f n))) - 6 / (↑n * (↑n + 1)) * (6 / (↑n * (↑n + 1)) * (↑n * (↑n + 1))) * ‖pl (f n)‖ ^ 2
  · have : (2:ℝ)≤ n := by exact_mod_cast not_lt.1 l
    have : (6/(n*(n+1)):ℝ)≤1 := div_le_one_of_le₀ (by nlinarith) (by positivity)
    rw [div_mul_cancel₀ _ (by positivity)]; /-> ⊢ … ≤ 2 * (6 * inner ℝ v (pl (f n))) - 6 / (↑n * (↑n + 1)) * 6 * ‖pl (f n)‖ ^ 2 -/ nlinarith [sq_nonneg ‖pl (f n)‖]
def sb : Fin 4 → Po := Fin.cons 1 MvPolynomial.X
def sl (a:Fin 4) : ℕ := if a=0 then 0 else 1
def sY (a:Fin 4) : Po := ‖pl (sb a)‖⁻¹•sb a
lemma sbE (a:Fin 4) : sb a∈Eg (sl a) := by cases a using Fin.cases <;> simp [sb,sl,E1,EX]
lemma sb0 (a:Fin 4) : pl (sb a)≠0 := by
  have : sg.IsOpenPosMeasure := by unfold sg; /-> ⊢ volume.toSphere.IsOpenPosMeasure -/ infer_instance
  intro h
  --> h : pl (sb a) = 0  ⊢ False
  have : ps (sb a)=0 := ContinuousMap.toLp_injective (p:=2) (𝕜:=ℝ) sg (h.trans (map_zero _).symm)
  have e (k) := DFunLike.congr_fun this ⟨ee k,by simp [ee]⟩
  --> e : ∀ (k : Fin 3), (ps (sb a)) ⟨ee k, ⋯⟩ = 0 ⟨ee k, ⋯⟩
  cases a using Fin.cases with
  --> h : pl (sb 0) = 0;  this : ps (sb 0) = 0;  e : ∀ (k : Fin 3), (ps (sb 0)) ⟨ee k, ⋯⟩ = 0 ⟨ee k, ⋯⟩
  | zero => simpa [sb] using e 0
  --> k : Fin 3;  h : pl (sb k.succ) = 0;  this : ps (sb k.succ) = 0
  --> e : ∀ (k_1 : Fin 3), (ps (sb k.succ)) ⟨ee k_1, ⋯⟩ = 0 ⟨ee k_1, ⋯⟩
  | succ k => simpa [sb,ps,ee] using e k
lemma sYo : Orthonormal ℝ fun a => pl (sY a) := by
  refine ⟨fun a => by simp [sY,norm_smul,sb0],fun a b h => ?_⟩
  --> a b : Fin 4;  h : a ≠ b
  --> ⊢ (fun i j => inner ℝ ((fun a => pl (sY a)) i) ((fun a => pl (sY a)) j) = 0) a b
  suffices inner ℝ (pl (sb a)) (pl (sb b))=0 by simp [sY,real_inner_smul_left,real_inner_smul_right,this]
  have z (k:Fin 3) : inner ℝ (pl (.X k)) (pl (.X (k+1)))=0 := by
    refine (siI (ps _) (ps _)).2.symm.trans (((LLp (peC (.X k)) (peC (.X k)) k).mul (-1/2)).cg (fun w => ?_) (by simp)).2
    --> w : ↑Sp
    --> ⊢ -1 / 2 * (pe (MvPolynomial.X k) ↑w * LL k (pe (MvPolynomial.X k)) ↑w + pe (MvPolynomial.X k) ↑w * LL k (pe (MvPolynomial.X k)) ↑w) = (ps (MvPolynomial.X k)) w * (ps (MvPolynomial.X (k + 1))) w
    simp [peL,psE,PD,Pi.single_apply]; /-> ⊢ -1 / 2 * (-((ps (MvPolynomial.X k)) w * (ps (MvPolynomial.X (k + 1))) w) + -((ps (MvPolynomial.X k)) w * (ps (MvPolynomial.X (k + 1))) w)) = … -/ ring
  by_cases e:sl a=sl b
  --> e : sl a = sl b
  · have z' k := (real_inner_comm _ _).trans (z k)
    --> z' : ∀ (k : Fin 3), inner ℝ (pl (MvPolynomial.X (k + 1))) (pl (MvPolynomial.X k)) = 0
    obtain ⟨k,⟨rfl,rfl⟩|⟨rfl,rfl⟩⟩ := (by decide : ∀ a b:Fin 4,a≠b → sl a=sl b → ∃ k:Fin 3,a=k.succ∧b=(k+1).succ ∨ b=k.succ∧a=(k+1).succ) a b h e <;> simp only [sb,Fin.cons_succ,z,z']
  --> e : ¬sl a = sl b
  · exact Eor (sbE a) (sbE b) e
lemma poi1 (v) (D:ℝ) (h:∀ p,2*inner ℝ v (pl (L2 p))-inner ℝ (pl p) (pl (L2 p))≤D) : 6*inner ℝ v v+∑ a,(sl a*(sl a+1)-6:ℝ)*inner ℝ v (pl (sY a))^2≤D := by
  obtain ⟨s,hs⟩ : ∃ s,s=∑ a,inner ℝ v (pl (sY a))•sY a := ⟨_,rfl⟩
  have e (a) : inner ℝ (pl s) (pl (sY a))=inner ℝ v (pl (sY a)) := by
    simp only [hs,map_sum,map_smul]; /-> ⊢ inner ℝ (∑ x, inner ℝ v (pl (sY x)) • pl (sY x)) (pl (sY a)) = inner ℝ v (pl (sY a)) -/ exact sYo.inner_left_fintype _ a
  have z (a) : inner ℝ (v-pl s) (pl (sb a))=0 := by
    have := e a; simp [sY,real_inner_smul_right,sb0] at this; /-> this : inner ℝ (pl s) (pl (sb a)) = inner ℝ v (pl (sb a)) -/ rw [inner_sub_left,this,sub_self]
  have L (a) := EgE.1 (show sY a∈_ from Submodule.smul_mem _ _ (sbE a))
  --> L : ∀ (a : Fin 4), pl (L2 (sY a)) = (↑(sl a) * (↑(sl a) + 1)) • pl (sY a)
  have A (u) : inner ℝ u (pl (L2 s))=∑ a,inner ℝ v (pl (sY a))*((sl a*(sl a+1))*inner ℝ u (pl (sY a))) := by simp only [hs,map_sum,map_smul,L,inner_sum,real_inner_smul_right]
  have B (u) : inner ℝ u (pl s)=∑ a,inner ℝ v (pl (sY a))*inner ℝ u (pl (sY a)) := by simp only [hs,map_sum,map_smul,inner_sum,real_inner_smul_right]
  have := poi0 (v-pl s) (D-2*inner ℝ v (pl (L2 s))+inner ℝ (pl s) (pl (L2 s))) (z 0) (fun k => z k.succ) fun p => by
    --> p : Po
    --> ⊢ 2 * inner ℝ (v - pl s) (pl (L2 p)) - inner ℝ (pl p) (pl (L2 p)) ≤ D - 2 * inner ℝ v (pl (L2 s)) + inner ℝ (pl s) (pl (L2 s))
    have := h (p+s); simp only [map_add,inner_add_left,inner_add_right,inner_sub_left] at this ⊢; /-> this : 2 * (inner ℝ v (pl (L2 p)) + inner ℝ v (pl (L2 s))) - (inner ℝ (pl p) (pl (L2 p)) + inner ℝ (pl s) (pl (L2 p)) + (inner ℝ (pl p) (pl (L2 s)) + inner ℝ (pl s) (pl (L2 s)))) ≤ D  ⊢ 2 * (inner ℝ v (pl (L2 p)) - inner ℝ (pl s) (pl (L2 p))) - inner ℝ (pl p) (pl (L2 p)) ≤ … -/ linarith [L2s p s]
  --> this : 6 * inner ℝ (v - pl s) (v - pl s) ≤ D - 2 * inner ℝ v (pl (L2 s)) + inner ℝ (pl s) (pl (L2 s))
  simp only [inner_sub_left,inner_sub_right] at this; rw [real_inner_comm v (pl s)] at this
  --> this : 6 * (inner ℝ v v - inner ℝ v (pl s) - (inner ℝ v (pl s) - inner ℝ (pl s) (pl s))) ≤ …
  simp only [A,B,e,Fin.sum_univ_four] at this ⊢; /-> ⊢ 6 * inner ℝ v v + ((↑(sl 0) * (↑(sl 0) + 1) - 6) * inner ℝ v (pl (sY 0)) ^ 2 + (↑(sl 1) * (↑(sl 1) + 1) - 6) * inner ℝ v (pl (sY 1)) ^ 2 + (↑(sl 2) * (↑(sl 2) + 1) - 6) * inner ℝ v (pl (sY 2)) ^ 2 + (↑(sl 3) * (↑(sl 3) + 1) - 6) * inner ℝ v (pl (sY 3)) ^ 2) ≤ D -/ linarith
lemma poi {f} (h:CD f) : 6*(∫ w,f w.1*f w.1 ∂sg)+∑ a,(sl a*(sl a+1)-6:ℝ)*(∫ w,f w.1*ps (sY a) w ∂sg)^2≤∫ w,∑ k,LL k f w.1^2 ∂sg := by
  have c k := (LLc h k).continuous
  --> c : ∀ (k : Fin 3), Continuous (LL k f)
  have i := sI fun w => ∑ k,LL k f w.1^2
  --> i : HI sg (fun w => ∑ k, LL k f ↑w ^ 2) (∫ (w : ↑Sp), ∑ k, LL k f ↑w ^ 2 ∂sg)
  have := poi1 (si (rsx h)) _ fun p => (((green h p).mul 2).sub (greenP p p)).le i fun w => by
    --> p : Po;  w : ↑Sp
    --> ⊢ 2 * ∑ k, LL k f ↑w * (ps ((PD k) p)) w - ∑ k, (ps ((PD k) p)) w * (ps ((PD k) p)) w ≤ ∑ k, LL k f ↑w ^ 2
    rw [mul_sum,←sum_sub_distrib]; /-> ⊢ ∑ x, (2 * (LL x f ↑w * (ps ((PD x) p)) w) - (ps ((PD x) p)) w * (ps ((PD x) p)) w) ≤ ∑ k, LL k f ↑w ^ 2 -/ exact sum_le_sum fun k _ => by nlinarith [sq_nonneg (LL k f w.1-ps (PD k p) w)]
  --> this : 6 * inner ℝ (si (rsx h)) (si (rsx h)) + ∑ a, (↑(sl a) * (↑(sl a) + 1) - 6) * inner ℝ (si (rsx h)) (pl (sY a)) ^ 2 ≤ ∫ (w : ↑Sp), ∑ k, LL k f ↑w ^ 2 ∂sg
  simp only [show ∀ p,pl p=si (ps p) from fun _ => rfl,←(siI _ _).2] at this; /-> this : 6 * ∫ (x : ↑Sp), (rsx h) x * (rsx h) x ∂sg + ∑ x, (↑(sl x) * (↑(sl x) + 1) - 6) * (∫ (x_1 : ↑Sp), (rsx h) x_1 * (ps (sY x)) x_1 ∂sg) ^ 2 ≤ ∫ (w : ↑Sp), ∑ k, LL k f ↑w ^ 2 ∂sg -/ exact this
lemma bes (f:Sp → ℝ) (h:Continuous f) : ∑ a,(∫ w,f w*ps (sY a) w ∂sg)^2≤∫ w,f w*f w ∂sg := by
  have := sYo.sum_inner_products_le (s:=univ) (si ⟨f,h⟩)
  --> this : ∑ i, ‖inner ℝ (pl (sY i)) (si { toFun := f, continuous_toFun := h })‖ ^ 2 ≤ ‖si { toFun := f, continuous_toFun := h }‖ ^ 2
  rw [←real_inner_self_eq_norm_sq] at this
  --> this : … ≤ inner ℝ (si …) (si { toFun := f, continuous_toFun := h })
  simp only [show ∀ p,pl p=si (ps p) from fun _ => rfl,←(siI _ _).2] at this; /-> this : ∑ x, ‖∫ (x_1 : ↑Sp), (ps (sY x)) x_1 * … x_1 ∂sg‖ ^ 2 ≤ ∫ (x : ↑Sp), … x * … x ∂sg -/ simpa [mul_comm] using this
lemma sCt {F:ℝ → Sp → ℝ} (h:Continuous fun p:ℝ×Sp => F p.1 p.2) : Continuous fun r => ∫ w,F r w ∂sg := by
  simpa using continuous_parametric_integral_of_continuous (μ:=sg) (f:=F) h isCompact_univ
lemma sD {F G:ℝ → Sp → ℝ} (h:∀ r,Continuous (F r)) (k:Continuous fun p:ℝ×Sp => G p.1 p.2) (d:∀ r w,HasDerivAt (F · w) (G r w) r) (r) : HasDerivAt (fun r => ∫ w,F r w ∂sg) (∫ w,G r w ∂sg) r := …  -- left out, as it's proved elsewhere
structure Tri (m d k:ℝ → ℝ) : Prop where
  D : ∀ r,HasDerivAt m (2*d r) r
  c : Continuous k
  q : ∀ r s t:ℝ,0≤ s^2*m r+2*s*t*d r+t^2*k r
lemma Tri.mc {m d k} (h:Tri m d k) : Continuous m := continuous_iff_continuousAt.2 fun r => (h.D r).continuousAt
section
variable {E:Type} [MeasurableSpace E] {f g:E → ℝ}
def BM (f:E → ℝ) := Measurable f ∧ ∃ C,∀ x,|f x|≤C
lemma BM.const (c:ℝ) : BM fun _:E => c := ⟨measurable_const,_,fun _ => le_rfl⟩
lemma BM.add (h:BM f) (k:BM g) : BM fun x => f x+g x := …  -- left out, as it's much like another proof
lemma BM.mul (h:BM f) (k:BM g) : BM fun x => f x*g x := ⟨h.1.mul k.1,_,fun x => norm_mul_le_of_le (a₁:=f x) (h.2.choose_spec x) (k.2.choose_spec x)⟩
lemma BM.sum {ι:Type} (s:Finset ι) {f:ι → E → ℝ} (h:∀ i∈s, BM (f i)) : BM fun x => ∑ i∈s, f i x := …  -- left out, as it's much like another proof
lemma BM.comp (h:BM f) {X:Type} [MeasurableSpace X] (u:X → E) (k:Measurable u:=by fun_prop) : BM fun x => f (u x) := ⟨h.1.comp k,_,fun _ => h.2.choose_spec _⟩
end
lemma BM.pot {E:Type} [TopologicalSpace E] [MeasureSpace E] [Wt E] {f:E → ℝ} (h:BM f) : Pot f := .bd h.1 h.2
def ri (P B:ℝ → ℝ) (Z:ℝ) (l:ℕ) (m k:ℝ → ℝ) (r:ℝ) := B r*(r^2*m r)+(r^2*P r*k r+(P r*(l*(l+1))-Z*r)*m r)
lemma riI {P B m d k} (p:Continuous P) (b:BM B) (t:Tri m d k) (Z l u v) : IntervalIntegrable (ri P B Z l m k) volume u v := by
  have := t.mc; have := t.c
  --> this✝ : Continuous m;  this : Continuous k
  have : IntervalIntegrable B volume u v := intervalIntegrable_const.mono_fun' b.1.aestronglyMeasurable (.of_forall b.2.choose_spec)
  exact (this.mul_continuousOn (by fun_prop)).add (Continuous.intervalIntegrable (by fun_prop) _ _)
lemma rad3 {P B:ℝ → ℝ} {Z:ℝ} (pc:Continuous P) (pp:∀ r,0≤P r) (b:BM B) (tl:∀ r,64<r → Z/r≤B r) (N:ℕ → ℕ) (X:ℕ → ℕ → ℝ)
    (H:∀ l<3,∀ m d k,Tri m d k → (∀ j<N l,m (X l j)=0) → 0≤∫ r in 0..64,ri P B Z l m k r) (n2:N 2=0) {f:Space → ℝ} (h:CD f) (I:Integrable fun x => P ‖x‖*gd f f x+(B ‖x‖-Z/‖x‖)*f x^2)
    (z:∀ a,∀ j<N (sl a),∫ w,f (X (sl a) j•w.1)*ps (sY a) w ∂sg=0) : 0≤∫ x,P ‖x‖*gd f f x+(B ‖x‖-Z/‖x‖)*f x^2 := by
  have fc := h.continuous; have dc := h.continuous_fderiv (by simp); have gc : Continuous (gd f f) := by unfold gd; /-> fc : Continuous f;  dc : Continuous (fderiv ℝ f)  ⊢ Continuous fun x => ∑ k, (fderiv ℝ f x) (ee k) * (fderiv ℝ f x) (ee k) -/ fun_prop
  --> fc : Continuous f;  dc : Continuous (fderiv ℝ f)
  let F (r:ℝ) (w:Sp) := f (r•w.1)
  let G (r:ℝ) (w:Sp) := fderiv ℝ f (r•w.1) w.1
  have D (r w) : HasDerivAt (F · w) (G r w) r := ((cdd h _).hasFDerivAt.comp_hasDerivAt r ((hasDerivAt_id r).smul_const w.1)).congr_deriv (by simp [G])
  let c a r := ∫ w,F r w*ps (sY a) w ∂sg
  let e a r := ∫ w,G r w*ps (sY a) w ∂sg
  have ec a : Continuous (e a) := sCt (by fun_prop)
  have cd a : ∀ r,HasDerivAt (c a) (e a r) r := sD (by fun_prop) (by fun_prop) fun r w => (D r w).mul_const _
  have t a : Tri (fun r => c a r^2) (fun r => c a r*e a r) (fun r => e a r^2) := ⟨fun r => ((cd a r).pow 2).congr_deriv (by simp; ring),(ec a).pow 2,fun r s t => by nlinarith [sq_nonneg (s*c a r+t*e a r)]⟩
  have T : Tri (fun r => (∫ w,F r w*F r w ∂sg)-∑ a,c a r^2) (fun r => (∫ w,F r w*G r w ∂sg)-∑ a,c a r*e a r) (fun r => (∫ w,G r w*G r w ∂sg)-∑ a,e a r^2) := by
    refine ⟨fun r => ?_,(sCt (by fun_prop)).sub (continuous_finset_sum _ fun a _ => (t a).c),fun r s t => ?_⟩
    --> r : ℝ  ⊢ HasDerivAt … (2 * (∫ (w : ↑Sp), F r w * G r w ∂sg - ∑ a, c a r * e a r)) r
    · rw [mul_sub,mul_sum,←integral_const_mul]
      --> ⊢ HasDerivAt … (∫ (a : ↑Sp), 2 * (F r a * G r a) ∂sg - ∑ i, 2 * (c i r * e i r)) r
      exact (sD (F:=fun r w => F r w*F r w) (G:=fun r w => 2*(F r w*G r w)) (by fun_prop) (by fun_prop) (fun r w => ((D r w).mul (D r w)).congr_deriv (by ring)) r).sub (.fun_sum fun a _ => (t a).D r)
    --> r s t : ℝ
    --> ⊢ 0 ≤ s ^ 2 * (∫ (w : ↑Sp), F r w * F r w ∂sg - ∑ a, c a r ^ 2) + 2 * s * t * (∫ (w : ↑Sp), F r w * G r w ∂sg - ∑ a, c a r * e a r) + t ^ 2 * (∫ (w : ↑Sp), G r w * G r w ∂sg - ∑ a, e a r ^ 2)
    · have := bes (fun w => s*F r w+t*G r w) (by fun_prop)
      --> this : ∑ a, (∫ (w : ↑Sp), (s * F r w + t * G r w) * (ps (sY a)) w ∂sg) ^ 2 ≤ ∫ (w : ↑Sp), (s * F r w + t * G r w) * (s * F r w + t * G r w) ∂sg
      have A a : ∫ w,(s*F r w+t*G r w)*ps (sY a) w ∂sg=s*c a r+t*e a r := ((((sI fun w => F r w*ps (sY a) w).mul s).add ((sI fun w => G r w*ps (sY a) w).mul t)).cg (fun _ => by ring) rfl).2
      have B := (sI fun w => (s*F r w+t*G r w)*(s*F r w+t*G r w)).le ((((sI fun w => F r w*F r w).mul (s^2)).add ((sI fun w => F r w*G r w).mul (2*s*t))).add ((sI fun w => G r w*G r w).mul (t^2))) fun _ => by linarith
      --> b : BM B✝;  tl : ∀ (r : ℝ), 64 < r → Z / r ≤ B✝ r
      --> H : ∀ l < 3, ∀ (m d k : ℝ → ℝ), Tri m d k → (∀ j < N l, m (X l j) = 0) → 0 ≤ ∫ (r : ℝ) in 0..64, ri P B✝ Z l m k r
      --> I : Integrable (fun x => P ‖x‖ * gd f f x + (B✝ ‖x‖ - Z / ‖x‖) * f x ^ 2) volume
      --> B : ∫ (w : ↑Sp), (s * F r w + t * G r w) * (s * F r w + t * G r w) ∂sg ≤ s ^ 2 * ∫ (w : ↑Sp), F r w * F r w ∂sg + 2 * s * t * ∫ (w : ↑Sp), F r w * G r w ∂sg + t ^ 2 * ∫ (w : ↑Sp), G r w * G r w ∂sg
      simp only [A,Fin.sum_univ_four] at this ⊢; linarith
  have I := polar I
  --> I : HI (volume.restrict (Set.Ioi 0)) (fun r => r ^ 2 * ∫ (w : ↑Sp), P ‖r • ↑w‖ * gd f f (r • ↑w) + (B ‖r • ↑w‖ - Z / ‖r • ↑w‖) * f (r • ↑w) ^ 2 ∂sg) (∫ (x : Space), …)
  have i1 := IntegrableOn.mono_set I.1 (Set.Ioc_subset_Ioi_self (b:=(0:ℝ)) (a:=64))
  --> i1 : IntegrableOn (fun r => r ^ 2 * ∫ (w : ↑Sp), P ‖r • ↑w‖ * gd f f (r • ↑w) + (B ‖r • ↑w‖ - Z / ‖r • ↑w‖) * f (r • ↑w) ^ 2 ∂sg) (Set.Ioc 0 64) volume
  rw [←I.2,←Set.Ioc_union_Ioi_eq_Ioi (by norm_num : (0:ℝ)≤64),setIntegral_union Set.Ioc_disjoint_Ioi_same measurableSet_Ioi i1 (IntegrableOn.mono_set I.1 (Set.Ioi_subset_Ioi (by norm_num)))]
  --> ⊢ 0 ≤ (∫ (x : ℝ) in Set.Ioc 0 64, x ^ 2 * ∫ (w : ↑Sp), P ‖x • ↑w‖ * gd f f (x • ↑w) + (B ‖x • ↑w‖ - Z / ‖x • ↑w‖) * f (x • ↑w) ^ 2 ∂sg) + ∫ (x : ℝ) in Set.Ioi 64, x ^ 2 * ∫ (w : ↑Sp), P ‖x • ↑w‖ * gd f f (x • ↑w) + (B ‖x • ↑w‖ - Z / ‖x • ↑w‖) * f (x • ↑w) ^ 2 ∂sg
  apply add_nonneg
  --> ⊢ 0 ≤ ∫ (x : ℝ) in Set.Ioc 0 64, …
  · simp only [intervalIntegral.integral_of_le (by norm_num : (0:ℝ)≤64)] at H
    --> H : ∀ l < 3, ∀ (m d k : ℝ → ℝ), Tri m d k → (∀ j < N l, m (X l j) = 0) → 0 ≤ ∫ (r : ℝ) in Set.Ioc 0 64, ri P B Z l m k r ∂volume
    refine le_trans (add_nonneg (H 2 (by simp) _ _ _ T (by simp [n2])) (sum_nonneg (s:=univ) fun a _ => H (sl a) (by unfold sl; split <;> simp) _ _ _ (t a) fun j hj => pow_eq_zero_iff two_ne_zero |>.2 (z a j hj))) ?_
    --> ⊢ ∫ (r : ℝ) in Set.Ioc 0 64, ri P B Z 2 (fun r => ∫ (w : ↑Sp), F r w * F r w ∂sg - ∑ a, c a r ^ 2) (fun r => ∫ (w : ↑Sp), G r w * G r w ∂sg - ∑ a, e a r ^ 2) r ∂volume + ∑ i, ∫ (r : ℝ) in Set.Ioc 0 64, ri P B Z (sl i) (fun r => c i r ^ 2) (fun r => e i r ^ 2) r ∂volume ≤ …
    refine ((riI pc b T Z 2 0 64).1.integrable.hi.add (HI.sum univ fun a _ => (riI pc b (t a) Z (sl a) 0 64).1.integrable.hi)).ale i1.integrable.hi ?_
    --> ⊢ ∀ᵐ (x : ℝ) ∂volume.restrict (Set.Ioc 0 64), ri P B Z 2 … … x + ∑ i, ri P B Z (sl i) (fun r => c i r ^ 2) (fun r => e i r ^ 2) x ≤ …
    filter_upwards [ae_restrict_mem measurableSet_Ioc] with r ⟨hr,_⟩
    --> r : ℝ;  hr : 0 < r;  right✝ : r ≤ 64
    --> ⊢ ri P B Z 2 … … r + ∑ i, ri P B Z (sl i) (fun r => c i r ^ 2) (fun r => e i r ^ 2) r ≤ r ^ 2 * ∫ (w : ↑Sp), P ‖r • ↑w‖ * gd f f (r • ↑w) + (B ‖r • ↑w‖ - Z / ‖r • ↑w‖) * f (r • ↑w) ^ 2 ∂sg
    have C : CD fun x => f (r•x) := h.comp (by fun_prop)
    have lc k := (LLc C k).continuous
    --> lc : ∀ (k : Fin 3), Continuous (LL k fun x => f (r • x))
    have p := mul_le_mul_of_nonneg_left (poi C) (pp r)
    --> p : P r * (6 * ∫ (w : ↑Sp), f (r • ↑w) * f (r • ↑w) ∂sg + ∑ a, (↑(sl a) * (↑(sl a) + 1) - 6) * (∫ (w : ↑Sp), f (r • ↑w) * (ps (sY a)) w ∂sg) ^ 2) ≤ P r * ∫ (w : ↑Sp), ∑ k, LL k (fun x => f (r • x)) ↑w ^ 2 ∂sg
    have q := (((sI (fun w => ∑ k,LL k (fun x => f (r•x)) w.1^2) (continuous_finset_sum _ fun k _ => ((lc k).comp continuous_subtype_val).pow 2)).mul (P r)).add ((sI fun w => G r w*G r w).mul (r^2*P r))).add ((sI fun w => F r w*F r w).mul (r^2*B r-Z*r)) |>.le ((sI fun w => P r*gd f f (r•w.1)+(B r-Z/r)*f (r•w.1)^2).mul (r^2)) fun w => by
      --> w : ↑Sp
      --> ⊢ P r * ∑ k, LL k (fun x => f (r • x)) ↑w ^ 2 + r ^ 2 * P r * (G r w * G r w) + (r ^ 2 * B r - Z * r) * (F r w * F r w) ≤ r ^ 2 * (P r * gd f f (r • ↑w) + (B r - Z / r) * f (r • ↑w) ^ 2)
      have L k : LL k (fun x => f (r•x)) w.1=r*fderiv ℝ f (r•w.1) (rv k w.1) := by simp [LL,fderiv_comp_smul]
      have W : w.1=∑ k,w.1 k•ee k := by ext k; /-> k : Fin 3  ⊢ (↑w).ofLp k = (∑ k, (↑w).ofLp k • ee k).ofLp k -/ fin_cases k <;> simp [ee,Fin.sum_univ_three]
      have g := congrArg (fderiv ℝ f (r•w.1)) W
      --> g : (fderiv ℝ f (r • ↑w)) ↑w = (fderiv ℝ f (r • ↑w)) (∑ k, (↑w).ofLp k • ee k)
      rw [←one_mul (gd f f _),←sp1 w]; apply le_of_eq
      --> ⊢ … = r ^ 2 * (P r * (((↑w).ofLp 0 ^ 2 + (↑w).ofLp 1 ^ 2 + (↑w).ofLp 2 ^ 2) * gd f f (r • ↑w)) + (B r - Z / r) * f (r • ↑w) ^ 2)
      simp only [G,g]; simp [L,rv,gd,F,Fin.sum_univ_three]; field_simp; ring
    --> q : P r * ∫ (w : ↑Sp), ∑ k, LL k (fun x => f (r • x)) ↑w ^ 2 ∂sg + r ^ 2 * P r * ∫ (w : ↑Sp), G r w * G r w ∂sg + (r ^ 2 * B r - Z * r) * ∫ (w : ↑Sp), F r w * F r w ∂sg ≤ r ^ 2 * ∫ (w : ↑Sp), P r * gd f f (r • ↑w) + (B r - Z / r) * f (r • ↑w) ^ 2 ∂sg
    have nw (w:Sp) : ‖r•w.1‖=r := by simp [norm_smul,hr.le]
    simp only [nw]; refine le_trans ?_ q
    --> ⊢ … ≤ P r * ∫ (w : ↑Sp), ∑ k, LL k (fun x => f (r • x)) ↑w ^ 2 ∂sg + r ^ 2 * P r * ∫ (w : ↑Sp), G r w * G r w ∂sg + (r ^ 2 * B r - Z * r) * ∫ (w : ↑Sp), F r w * F r w ∂sg
    simp only [ri,Fin.sum_univ_four,c,F] at p ⊢; push_cast; /-> p : P r * (… + ((↑(sl 0) * (↑(sl 0) + 1) - 6) * (∫ (w : ↑Sp), f (r • ↑w) * (ps (sY 0)) w ∂sg) ^ 2 + (↑(sl 1) * (↑(sl 1) + 1) - 6) * (∫ (w : ↑Sp), f (r • ↑w) * (ps (sY 1)) w ∂sg) ^ 2 + (↑(sl 2) * (↑(sl 2) + 1) - 6) * (∫ (w : ↑Sp), f (r • ↑w) * (ps (sY 2)) w ∂sg) ^ 2 + (↑(sl 3) * (↑(sl 3) + 1) - 6) * (∫ (w : ↑Sp), f (r • ↑w) * (ps (sY 3)) w ∂sg) ^ 2)) ≤ …  ⊢ (long) -/ linarith only [p]
  --> ⊢ 0 ≤ ∫ (x : ℝ) in Set.Ioi 64, x ^ 2 * ∫ (w : ↑Sp), P ‖x • ↑w‖ * gd f f (x • ↑w) + (B ‖x • ↑w‖ - Z / ‖x • ↑w‖) * f (x • ↑w) ^ 2 ∂sg
  · refine setIntegral_nonneg measurableSet_Ioi fun r (hr:64<r) => mul_nonneg (sq_nonneg _) (integral_nonneg fun w => ?_)
    --> r : ℝ;  hr : 64 < r;  w : ↑Sp
    --> ⊢ 0 w ≤ P ‖r • ↑w‖ * gd f f (r • ↑w) + (B ‖r • ↑w‖ - Z / ‖r • ↑w‖) * f (r • ↑w) ^ 2
    exact add_nonneg (mul_nonneg (pp _) (sum_nonneg fun _ _ => mul_self_nonneg _)) (mul_nonneg (sub_nonneg.2 (tl _ (by simpa [norm_smul] using hr.trans_le (le_abs_self r)))) (sq_nonneg _))
lemma cell {P B m d k} (pc:Continuous P) (bm:BM B) (t:Tri m d k) {Z a b p q u v:ℝ} (l:ℕ) (a0:0≤ a) (ab:a<b) (p0:0<p)
    (h:∀ r,a<r → r<b → p≤P r ∧ q≤ r^2*B r-Z*r ∧ (u+(v-u)/(b-a)*(r-a))^2≤ r^2*(p*(q+p*(l*(l+1))-(v-u)/(b-a)))) : v*m b-u*m a≤∫ r in a..b,ri P B Z l m k r := by
  set s := (v-u)/(b-a)
  have e : s*(b-a)=v-u := div_mul_cancel₀ _ (by linarith)
  have mc := t.mc
  --> mc : Continuous m
  have := intervalIntegral.sub_le_integral_of_hasDeriv_right_of_le (g:=fun r => (u+s*(r-a))*m r) ab.le (by fun_prop) (fun r _ => (((((hasDerivAt_id' r).sub_const a).const_mul s).const_add u).mul (t.D r)).hasDerivWithinAt) ((intervalIntegrable_iff_integrableOn_Icc_of_le ab.le).1 (riI pc bm t Z l a b)) fun r ⟨x,y⟩ => by
    --> r : ℝ;  x✝ : r ∈ Set.Ioo a b;  x : a < r;  y : r < b
    --> ⊢ s * 1 * m r + (u + s * (r - a)) * (2 * d r) ≤ ri P B Z l m k r
    obtain ⟨h1,h2,h3⟩ := h r x y
    --> h1 : p ≤ P r;  h2 : q ≤ r ^ 2 * B r - Z * r
    --> h3 : (u + s * (r - a)) ^ 2 ≤ r ^ 2 * (p * (q + p * (↑l * (↑l + 1)) - s))
    have m0 : 0≤ m r := by simpa using t.q r 1 0
    have k0 : 0≤ k r := by simpa using t.q r 0 1
    have r0 : 0<r := by linarith
    have : s*m r+(u+s*(r-a))*(2*d r)≤ r^2*p*k r+(q+p*(l*(l+1)))*m r := le_of_mul_le_mul_left (by linarith [t.q r (u+s*(r-a)) (-(r^2*p)),mul_le_mul_of_nonneg_right h3 m0]) (by positivity : 0<r^2*p)
    unfold ri; /-> ⊢ … ≤ B r * (r ^ 2 * m r) + (r ^ 2 * P r * k r + (P r * (↑l * (↑l + 1)) - Z * r) * m r) -/ linarith [mul_le_mul_of_nonneg_right h2 m0,mul_le_mul_of_nonneg_right h1 (by positivity : 0≤ r^2*k r+l*(l+1)*m r)]
  --> this : (u + s * (b - a)) * m b - (u + s * (a - a)) * m a ≤ ∫ (y : ℝ) in a..b, ri P B Z l m k y
  simpa [e] using this
end
section
set_option maxHeartbeats 1000000
noncomputable section
open MeasureTheory Real Finset Function Numerics
lemma gx0 (i) : 0≤ gx i := sq_nonneg _
lemma gxm : StrictMono gx := fun a b h => by unfold gx; /-> ⊢ (↑a / 131072) ^ 2 < (↑b / 131072) ^ 2 -/ gcongr
def ix (r:ℝ) : ℕ := ⌊√r*131072⌋₊
lemma ixl {r:ℝ} (h:0≤ r) (i) : i≤ ix r ↔ gx i≤ r := by
  rw [ix,Nat.le_floor_iff (by positivity),←div_le_iff₀ (by norm_num),le_sqrt (by positivity) h]; /-> ⊢ (↑i / 131072) ^ 2 ≤ r ↔ gx i ≤ r -/ rfl
def sh (r:ℝ) := min (ix r/448) ns
@[fun_prop] lemma ixM : Measurable ix := Nat.measurable_floor.comp (by fun_prop)
@[fun_prop] lemma shM : Measurable sh := (measurable_of_countable fun i => min (i/448) ns).comp ixM
lemma shl (r) : sh r<ns+1 := by unfold sh; /-> ⊢ min (ix r / 448) ns < ns + 1 -/ omega
lemma shB (u:ℕ → ℝ) : BM fun r => u (sh r) := ⟨(measurable_of_countable u).comp shM,∑ i∈range (ns+1),|u i|,fun r => single_le_sum (f:=fun i => |u i|) (fun _ _ => abs_nonneg _) (mem_range.2 (shl r))⟩
lemma gB (c:ℝ) {a:ℝ} (h:0<a) : BM fun r:ℝ => c*exp (-a*r^2) := (BM.const c).mul ⟨by fun_prop,1,fun r => by simp; /-> ⊢ 0 ≤ a * r ^ 2 -/ positivity⟩
lemma glL {c a L H r:ℝ} {t} (h:0<a) (l:0≤L) (x:L≤ r) (y:t=0 → r<H) : gl c a L H t≤ c*exp (-a*r^2) := by
  have := l.trans x
  --> this : 0 ≤ r
  unfold gl; simp only [neg_mul]; rcases le_total 0 c with p|p
  --> p : 0 ≤ c
  --> ⊢ min (c * rexp (-(a * L ^ 2))) (if t = 0 then c * rexp (-(a * H ^ 2)) else 0) ≤ c * rexp (-(a * r ^ 2))
  · apply min_le_of_right_le; split_ifs with e
    --> e : t = 0  ⊢ c * rexp (-(a * H ^ 2)) ≤ c * rexp (-(a * r ^ 2))
    · have := y e; /-> this : r < H -/ gcongr
    --> e : ¬t = 0  ⊢ 0 ≤ c * rexp (-(a * r ^ 2))
    · positivity
  --> p : c ≤ 0
  --> ⊢ min (c * rexp (-(a * L ^ 2))) (if t = 0 then c * rexp (-(a * H ^ 2)) else 0) ≤ c * rexp (-(a * r ^ 2))
  · exact min_le_of_left_le (mul_le_mul_of_nonpos_left (by gcongr) p)
def VG (n) (r:ℝ) := ∑ v∈range 56,vc n v*exp (-va n v*r^2)
def UH (n) (r:ℝ) := ∑ u∈range 6,∑ j∈range 3,hu u n j*exp (-he u j*r^2)
def BB (z:ℕ) (r:ℝ) := if z<2 then kE z r+VG z r else nq (z%2)/63+(if z=2 then sU (sh r) else 0)+UH (z%2) r+∑ v∈range 56,-vc (z%2) v*exp (-va (z%2) v*r^2)
lemma cl0 (r) : 0≤ cl r ∧ cl r≤1 := by simp [cl]
@[fun_prop] lemma clC : Continuous cl := by unfold cl; /-> ⊢ Continuous fun R => max 0 (min 1 (par 1 - par 2 * R)) -/ fun_prop
lemma clB : BM cl := ⟨clC.measurable,1,fun r => by rw [abs_of_nonneg (cl0 r).1]; /-> ⊢ cl r ≤ 1 -/ exact (cl0 r).2⟩
lemma BM.sub {f g:ℝ → ℝ} (h:BM f) (k:BM g) : BM fun x => f x-g x := by simpa [sub_eq_add_neg] using h.add ((BM.const (-1)).mul k)
lemma kPB (z) : BM (kP z) := by
  unfold kP; split_ifs
  --> h✝ : 2 ≤ z  ⊢ BM fun R => 1e-4
  exacts [.const _,(BM.const _).sub ((BM.const _).mul (clB.comp _)),(BM.const _).add ((BM.const _).mul clB)]
lemma kEB (z) : BM (kE z) := by
  unfold kE; split_ifs
  --> h✝ : z = 0  ⊢ BM fun R => par 6 - par 4 - par 5 * cl (2.874 - R)
  exacts [(BM.const _).sub ((BM.const _).mul (clB.comp _)),(BM.const _).add ((BM.const _).mul clB)]
def cns (z:ℕ) (a:Fin 4) (j:ℕ) (f:Space → ℝ) := ∫ w,f (rx z (nd z (sl a) j)•w.1+NC (z%2))*ps (sY a) w ∂sg
def GH (x:Space) := ∑ k∈range 7,gc k*gs (ga k) (NC 0) x
def VV (x:Space) := VG 0 ‖x-NC 0‖+VG 1 ‖x-NC 1‖+par 6
def af (f g:Space → ℝ) := 0.4998*(∫ x,gd f g x)+(∫ x,VV x*(f x*g x))+lam*((∫ x,GH x*f x)*∫ x,GH x*g x)
lemma afs (f g) : af f g=af g f := by simp only [af,gd,mul_comm]
def XC (p:ℕ) : Space := !₂[xc p 0,xc p 1,xc p 2]
def TC (p v:ℕ) : Space := !₂[Tc p v 0,Tc p v 1,Tc p v 2]
def Yp (p) (x:Space) := ∑ v∈range 120,(Ta p v+Tb p v*‖x-TC p v‖^2)*gs (Te p v) (TC p v) x
def Xa (a) (x:Space) := ∑ p∈range nx,xx a p*gs (xa p) (XC p) x
def Ya (a) (x:Space) := ∑ p∈range nx,xx a p*Yp p x
def V1 (x:Space) := sU (sh ‖x-NC 0‖)+UH 0 ‖x-NC 0‖+UH 1 ‖x-NC 1‖-(7/‖x-NC 0‖+2/‖x-NC 1‖)
lemma lap {a:ℝ} (h:0.01<a) (A) {f} (s:Sm f) : HI volume (fun x => (6*a-4*a^2*‖x-A‖^2)*gs a A x*f x) (∫ x,gd (gs a A) f x) := by
  have u k := smlin h (2*a*A k) (-2*a) k A
  --> u : ∀ (k : Fin 3), Sm fun x => (2 * a * A.ofLp k + -2 * a * x.ofLp k) * gs a A x
  have d := dlin a 1 0 0 A; simp only [zero_mul,add_zero,one_mul] at d
  --> d : ∀ (x v : Space), (fderiv ℝ (fun x => gs a A x) x) v = (0 + -2 * a * ((x.ofLp 0 - A.ofLp 0) * v.ofLp 0 + (x.ofLp 1 - A.ofLp 1) * v.ofLp 1 + (x.ofLp 2 - A.ofLp 2) * v.ofLp 2)) * gs a A x
  have i k := ((u k).n.mul (s.d (ee k))).int
  --> i : ∀ (k : Fin 3), Integrable (fun x => (2 * a * A.ofLp k + -2 * a * x.ofLp k) * gs a A x * (fderiv ℝ f x) (ee k)) volume
  have j k := (((u k).d (ee k)).mul s.n).int
  --> j : ∀ (k : Fin 3), Integrable (fun x => (fderiv ℝ (fun x => (2 * a * A.ofLp k + -2 * a * x.ofLp k) * gs a A x) x) (ee k) * f x) volume
  refine ((gdN (gsS h A) s).int.hi.sub (HI.sum univ fun k _ => (HI.mk (i k) (integral_mul_fderiv_eq_neg_fderiv_mul_of_integrable (j k) (i k) ((u k).n.mul s.n).int (fun x _ => (u k).df x) fun x _ => s.df x)).add (j k).hi)).cg (fun x => ?_) (by simp)
  --> x : Space
  --> ⊢ gd (gs a A) f x - ∑ i, ((2 * a * A.ofLp i + -2 * a * x.ofLp i) * gs a A x * (fderiv ℝ f x) (ee i) + (fderiv ℝ (fun x => (2 * a * A.ofLp i + -2 * a * x.ofLp i) * gs a A x) x) (ee i) * f x) = …
  simp only [gd,d,dlin]; simp [Fin.sum_univ_three,ee,nsq]; ring
section
variable (H:Facts)
include H
lemma he0 {u j} (a:u∈range 6) (b:j∈range 3) : 0<he u j := by
  obtain ⟨_,_,h⟩ := H.h_ u (mr a); have := h j (mr b); unfold he; /-> left✝¹ : 0 ≤ hc u;  left✝ : 0 < ht u;  h : ∀ j < 3, 0 < hb u j;  this : 0 < hb u j  ⊢ 0 < 2 * ht u * hb u j / (2 * ht u + hb u j) -/ positivity
lemma VGB {n} (h:n<2) : BM (VG n) := .sum _ fun v k => gB _ (H.va_ n h v (mr k))
lemma UHB (n) : BM (UH n) := .sum _ fun _ a => .sum _ fun _ b => gB _ (he0 H a b)
lemma BBB (z) : BM (BB z) := by
  unfold BB; by_cases h:z<2 <;> simp only [h,if_true,if_false]
  --> h : z < 2  ⊢ BM fun r => kE z r + VG z r
  · exact (kEB z).add (VGB H h)
  --> h : ¬z < 2
  --> ⊢ BM fun r => (nq (z % 2) / 63 + if z = 2 then sU (sh r) else 0) + UH (z % 2) r + ∑ v ∈ range 56, -vc (z % 2) v * rexp (-va (z % 2) v * r ^ 2)
  · exact (((BM.const _).add (shB fun i => if z=2 then sU i else 0)).add (UHB H _)).add (.sum _ fun v k => gB _ (H.va_ _ (by omega) v (mr k)))
lemma kP0 (z r) : 0<kP z r := by
  obtain ⟨_,_,_,_⟩ := H.par_
  --> left✝² : 0 ≤ par 2;  left✝¹ : 0 ≤ par 3;  left✝ : par 3 < 0.4997
  --> right✝ : 0 ≤ par 5 ∧ 1 ≤ par 1 ∧ par 1 ≤ 64 * par 2
  unfold kP; /-> ⊢ 0 < if 2 ≤ z then 1e-4 else if z = 0 then 0.4997 - par 3 * cl (2.874 - r) else 1e-4 + par 3 * cl r -/ split_ifs <;> nlinarith [(cl0 r).1,(cl0 (2.874-r)).2]
lemma clA {a b:ℝ} (h:a≤ b) : cl b≤ cl a := by have := H.par_.1; unfold cl; /-> this : 0 ≤ par 2  ⊢ max 0 (min 1 (par 1 - par 2 * b)) ≤ max 0 (min 1 (par 1 - par 2 * a)) -/ gcongr
lemma kmin (z) {a r b:ℝ} (x:a≤ r) (y:r≤ b) : min (kP z a) (kP z b)≤ kP z r ∧ min (kE z a) (kE z b)≤ kE z r := by
  obtain ⟨_,_,_,_,_⟩ := H.par_
  --> left✝³ : 0 ≤ par 2;  left✝² : 0 ≤ par 3;  left✝¹ : par 3 < 0.4997;  left✝ : 0 ≤ par 5
  --> right✝ : 1 ≤ par 1 ∧ par 1 ≤ 64 * par 2
  have := clA H y; have := clA H (sub_le_sub_left y 2.874)
  --> this✝ : cl b ≤ cl r;  this : cl (2.874 - r) ≤ cl (2.874 - b)
  constructor <;> apply min_le_of_right_le <;> simp only [kP,kE] <;> split_ifs <;> first | rfl | gcongr
lemma vlL (z i t) {r:ℝ} (x:rx z i≤ r) (y:t=0 → r<rx z (i+1)) (w:t≠0 → i=rn z) : vl z i t≤BB z r := by
  have r0 : 0≤ r := (gx0 _).trans x
  unfold vl BB; by_cases h:z<2 <;> simp only [h,if_true,if_false]
  --> h : z < 2
  --> ⊢ min (kE z (rx z i)) (kE z (rx z (i + 1))) + ∑ v ∈ range 56, gl (vc z v) (va z v) (rx z i) (rx z (i + 1)) t ≤ kE z r + VG z r
  · refine add_le_add ?_ (sum_le_sum fun v k => glL (H.va_ _ h v (mr k)) (gx0 _) x y)
    --> ⊢ min (kE z (rx z i)) (kE z (rx z (i + 1))) ≤ kE z r
    by_cases e:t=0
    --> e : t = 0
    · exact (kmin H z x (y e).le).2
    --> e : ¬t = 0
    have e : rx z i=64 := by norm_num [w e,rx,rn,st,h,gx]
    apply min_le_of_left_le; rw [e] at x ⊢
    --> x : 64 ≤ r  ⊢ kE z 64 ≤ kE z r
    obtain ⟨p,_,_,_,q,s⟩ := H.par_
    --> p : 0 ≤ par 2;  left✝² : 0 ≤ par 3;  left✝¹ : par 3 < 0.4997;  left✝ : 0 ≤ par 5;  q : 1 ≤ par 1
    --> s : par 1 ≤ 64 * par 2
    have a : cl 64=0 := max_eq_left (min_le_of_right_le (by linarith))
    have b : cl (2.874-64)=1 := by unfold cl; rw [min_eq_left (by linarith)]; /-> ⊢ max 0 1 = 1 -/ simp
    unfold kE; rw [a,b]; split_ifs <;> gcongr; /-> h✝ : z = 0  ⊢ cl (2.874 - r) ≤ 1 -/ exacts [(cl0 _).2,(cl0 _).1]
  --> h : ¬z < 2
  --> ⊢ (nq (z % 2) / 63 + if z = 2 then sU (min (i / 448) ns) else 0) + ∑ u ∈ range 6, ∑ j ∈ range 3, gl (hu u (z % 2) j) (he u j) (rx z i) (rx z (i + 1)) t + ∑ v ∈ range 56, gl (-vc (z % 2) v) (va (z % 2) v) (rx z i) (rx z (i + 1)) t ≤ (nq (z % 2) / 63 + if z = 2 then sU (sh r) else 0) + UH (z % 2) r + ∑ v ∈ range 56, -vc (z % 2) v * rexp (-va (z % 2) v * r ^ 2)
  · have : min (i/448) ns=sh r := by
      simp only [rx,st,rn,h,if_false,one_mul,←not_le (b:=r),←ixl r0] at x y w
      --> x : i ≤ ix r;  y : t = 0 → ¬i + 1 ≤ ix r;  w : t ≠ 0 → i = 1048576
      have := H.se_.2.1; unfold sh; /-> this : ns ≤ 2340  ⊢ min (i / 448) ns = min (ix r / 448) ns -/ omega
    rw [this]
    --> ⊢ … + ∑ u ∈ range 6, ∑ j ∈ range 3, gl (hu u (z % 2) j) (he u j) (rx z i) (rx z (i + 1)) t + ∑ v ∈ range 56, gl (-vc (z % 2) v) (va (z % 2) v) (rx z i) (rx z (i + 1)) t ≤ (nq (z % 2) / 63 + if z = 2 then sU (sh r) else 0) + UH (z % 2) r + …
    exact add_le_add (add_le_add le_rfl (sum_le_sum fun _ a => sum_le_sum fun _ b => glL (he0 H a b) (gx0 _) x y)) (sum_le_sum fun v k => glL (H.va_ _ (by omega) v (mr k)) (gx0 _) x y)
omit H in
lemma rxn (z) : rx z (rn z)=64 := by unfold rx rn st gx; /-> ⊢ (↑((if z < 2 then 16 else 1) * if z < 2 then 65536 else 1048576) / 131072) ^ 2 = 64 -/ split_ifs <;> norm_num
omit H in
lemma rZ0 (z) : 0≤ rZ z := by unfold rZ nq; /-> ⊢ 0 ≤ if z < 2 then 0 else if z % 2 = 0 then 7.0 else 2.0 -/ split_ifs <;> norm_num
omit H in
lemma kPC (z) : Continuous (kP z) := by unfold kP; /-> ⊢ Continuous fun R => if 2 ≤ z then 1e-4 else if z = 0 then 0.4997 - par 3 * cl (2.874 - R) else 1e-4 + par 3 * cl R -/ split_ifs <;> fun_prop
lemma rad1 {z} (hz:z<4) (l) (hl:l<3) (m d k) (t:Tri m d k) (n:∀ j<cn z l,m (rx z (nd z l j))=0) : 0≤∫ r in 0..64,ri (kP z) (BB z) (rZ z) l m k r := by
  have x0 : rx z 0=0 := by simp [rx,gx]
  have S := intervalIntegral.sum_integral_adjacent_intervals (a:=rx z) (n:=rn z) fun i _ => riI (kPC z) (BBB H z) t (rZ z) l _ _
  --> S : ∑ k_1 ∈ range (rn z), ∫ (x : ℝ) in rx z k_1..rx z (k_1 + 1), ri (kP z) (BB z) (rZ z) l m k x = ∫ (x : ℝ) in rx z 0..rx z (rn z), ri (kP z) (BB z) (rZ z) l m k x
  rw [x0,rxn] at S; rw [←S]
  --> S : … = ∫ (x : ℝ) in 0..64, ri (kP z) (BB z) (rZ z) l m k x
  --> ⊢ 0 ≤ ∑ k_1 ∈ range (rn z), ∫ (x : ℝ) in rx z k_1..rx z (k_1 + 1), ri (kP z) (BB z) (rZ z) l m k x
  refine le_trans (b:=∑ i∈range (rn z),(rF z l (i+1)*m (rx z (i+1))-rF z l i*m (rx z i))) ?_ (sum_le_sum fun i hi => ?_)
  --> ⊢ 0 ≤ ∑ i ∈ range (rn z), (rF z l (i + 1) * m (rx z (i + 1)) - rF z l i * m (rx z i))
  · have : ¬rn z<65536 := by unfold rn; /-> ⊢ ¬(if z < 2 then 65536 else 1048576) < 65536 -/ split <;> omega
    rw [sum_range_sub fun i => rF z l i*m (rx z i)]; /-> ⊢ 0 ≤ rF z l (rn z) * m (rx z (rn z)) - rF z l 0 * m (rx z 0) -/ simp [rF,this]
  --> i : ℕ;  hi : i ∈ range (rn z)
  --> ⊢ rF z l (i + 1) * m (rx z (i + 1)) - rF z l i * m (rx z i) ≤ ∫ (x : ℝ) in rx z i..rx z (i + 1), ri (kP z) (BB z) (rZ z) l m k x
  have e : rL z l i*m (rx z i)=rF z l i*m (rx z i) := by
    rw [rL,add_mul,sum_mul,sum_eq_zero,add_zero]; intro j hj; /-> j : ℕ;  hj : j ∈ range (cn z l)  ⊢ (if i = nd z l j then rj z l j else 0) * m (rx z i) = 0 -/ split_ifs with e <;> simp [e,n j (mr hj)]
  have ab : rx z i<rx z (i+1) := gxm (by unfold st; /-> ⊢ (if z < 2 then 16 else 1) * i < (if z < 2 then 16 else 1) * (i + 1) -/ split <;> omega)
  have a0 : 0≤ rx z i := gx0 _
  rw [←e]
  --> ⊢ rF z l (i + 1) * m (rx z (i + 1)) - rL z l i * m (rx z i) ≤ …
  refine cell (p:=rp z i) (q:=rq z i) (kPC z) (BBB H z) t l a0 ab (lt_min (kP0 H _ _) (kP0 H _ _)) fun r x y => ⟨(kmin H z x.le y.le).1,?_,?_⟩
  --> r : ℝ;  x : rx z i < r;  y : r < rx z (i + 1)  ⊢ rq z i ≤ r ^ 2 * BB z r - rZ z * r
  · have r0 := a0.trans x.le
    --> r0 : 0 ≤ r
    have v : vt i z≤BB z r := by rw [vt,if_pos (mr hi)]; /-> ⊢ vl z i 0 ≤ BB z r -/ exact vlL H z i 0 x.le (fun _ => y) (by simp)
    refine sub_le_sub (le_trans ?_ (mul_le_mul_of_nonneg_left v (sq_nonneg r))) (mul_le_mul_of_nonneg_left y.le (rZ0 z))
    --> ⊢ min (rx z i ^ 2 * vt i z) (rx z (i + 1) ^ 2 * vt i z) ≤ r ^ 2 * vt i z
    rcases le_total 0 (vt i z) with p|p
    --> p : 0 ≤ vt i z
    · exact min_le_of_left_le (by gcongr)
    --> p : vt i z ≤ 0
    · exact min_le_of_right_le (mul_le_mul_of_nonpos_right (by gcongr) p)
  --> r : ℝ;  x : rx z i < r;  y : r < rx z (i + 1)
  --> ⊢ (rL z l i + (rF z l (i + 1) - rL z l i) / (rx z (i + 1) - rx z i) * (r - rx z i)) ^ 2 ≤ r ^ 2 * (rp z i * (rq z i + rp z i * (↑l * (↑l + 1)) - (rF z l (i + 1) - rL z l i) / (rx z (i + 1) - rx z i)))
  suffices (rL z l i+rs z l i*(r-rx z i))^2≤ r^2*rb z l i by simpa [rb,rs] using this
  rcases H.r_ z hz l hl i (mr hi) with rfl|h
  --> hi : 0 ∈ range (rn z);  e : rL z l 0 * m (rx z 0) = rF z l 0 * m (rx z 0);  ab : rx z 0 < rx z (0 + 1)
  --> a0 : 0 ≤ rx z 0;  x : rx z 0 < r;  y : r < rx z (0 + 1)
  --> ⊢ (rL z l 0 + rs z l 0 * (r - rx z 0)) ^ 2 ≤ r ^ 2 * rb z l 0
  · obtain ⟨a,b⟩ := H.r0_ z hz l hl
    --> a : rL z l 0 = 0;  b : rs z l 0 ^ 2 ≤ rb z l 0
    rw [a,x0]; /-> ⊢ (0 + rs z l 0 * (r - 0)) ^ 2 ≤ r ^ 2 * rb z l 0 -/ linarith [mul_le_mul_of_nonneg_left b (sq_nonneg r)]
  --> h : max (rL z l i ^ 2) (rF z l (i + 1) ^ 2) ≤ rx z i ^ 2 * rb z l i
  by_cases i0:i=0
  --> i0 : i = 0
  · subst i0; obtain ⟨a,b⟩ := H.r0_ z hz l hl
    --> hi : 0 ∈ range (rn z);  e : rL z l 0 * m (rx z 0) = rF z l 0 * m (rx z 0);  ab : rx z 0 < rx z (0 + 1)
    --> a0 : 0 ≤ rx z 0;  x : rx z 0 < r;  y : r < rx z (0 + 1)
    --> h : max (rL z l 0 ^ 2) (rF z l (0 + 1) ^ 2) ≤ rx z 0 ^ 2 * rb z l 0;  a : rL z l 0 = 0
    --> b : rs z l 0 ^ 2 ≤ rb z l 0  ⊢ (rL z l 0 + rs z l 0 * (r - rx z 0)) ^ 2 ≤ r ^ 2 * rb z l 0
    rw [a,x0]; linarith [mul_le_mul_of_nonneg_left b (sq_nonneg r)]
  --> i0 : ¬i = 0
  have a1 : 0<rx z i := (gx0 0).trans_lt (gxm (by unfold st; /-> ⊢ 0 < (if z < 2 then 16 else 1) * i -/ split <;> omega))
  have b0 : 0≤ rb z l i := nonneg_of_mul_nonneg_right (le_trans (by positivity) h) (by positivity)
  refine le_trans ?_ (h.trans (by gcongr))
  --> ⊢ (rL z l i + rs z l i * (r - rx z i)) ^ 2 ≤ max (rL z l i ^ 2) (rF z l (i + 1) ^ 2)
  have s : rs z l i*(rx z (i+1)-rx z i)=rF z l (i+1)-rL z l i := div_mul_cancel₀ _ (by linarith)
  refine (Even.convexOn_pow (𝕜:=ℝ) even_two).le_on_segment trivial trivial ?_
  --> ⊢ rL z l i + rs z l i * (r - rx z i) ∈ segment ℝ (rL z l i) (rF z l (i + 1))
  rw [segment_eq_uIcc,Set.mem_uIcc]
  --> ⊢ rL z l i ≤ rL z l i + rs z l i * (r - rx z i) ∧ rL z l i + rs z l i * (r - rx z i) ≤ rF z l (i + 1) ∨ rF z l (i + 1) ≤ rL z l i + rs z l i * (r - rx z i) ∧ rL z l i + rs z l i * (r - rx z i) ≤ rL z l i
  rcases le_total 0 (rs z l i) with p|p
  --> p : 0 ≤ rs z l i
  · left; /-> ⊢ rL z l i ≤ rL z l i + rs z l i * (r - rx z i) ∧ rL z l i + rs z l i * (r - rx z i) ≤ rF z l (i + 1) -/ constructor <;> nlinarith only [s,p,x,y]
  --> p : rs z l i ≤ 0
  · right; /-> ⊢ rF z l (i + 1) ≤ rL z l i + rs z l i * (r - rx z i) ∧ rL z l i + rs z l i * (r - rx z i) ≤ rL z l i -/ constructor <;> nlinarith only [s,p,x,y]
lemma radA (z) (hz:z<4) {f} (s:Sm f) (n:∀ a,∀ j<cn z (sl a),cns z a j f=0) : ∃ e,0≤ e ∧ HI volume (fun x => kP z ‖x-NC (z%2)‖*gd f f x+(BB z ‖x-NC (z%2)‖-rZ z/‖x-NC (z%2)‖)*f x^2) e := by
  have I := ((((kPB z).comp fun x:Space => ‖x-NC (z%2)‖).pot.int (gdN s s)).hi.add ((((BBB H z).comp fun x:Space => ‖x-NC (z%2)‖).pot.sub (potC (rZ z) (NC (z%2)))).int s.n.sq).hi).1
  --> I : Integrable (fun x => kP z ‖x - NC (z % 2)‖ * gd f f x + (BB z ‖x - NC (z % 2)‖ - rZ z / ‖x - NC (z % 2)‖) * f x ^ 2) volume
  refine ⟨_,?_,I.hi⟩
  --> ⊢ 0 ≤ ∫ (x : Space), …
  rw [←integral_add_right_eq_self _ (NC (z%2))]
  --> ⊢ 0 ≤ ∫ (x : Space), kP z ‖x + NC (z % 2) - NC (z % 2)‖ * gd f f (x + NC (z % 2)) + (BB z ‖x + NC (z % 2) - NC (z % 2)‖ - rZ z / ‖x + NC (z % 2) - NC (z % 2)‖) * f (x + NC (z % 2)) ^ 2 ∂volume
  have := rad3 (kPC z) (fun r => (kP0 H z r).le) (BBB H z) (fun r h => le_trans (by have := rZ0 z; gcongr) ((H.rt_ z hz).trans (vlL H z _ 1 (by rw [rxn]; exact h.le) (by simp) (by simp)))) (cn z) (fun l j => rx z (nd z l j)) (rad1 H hz) (by simp [cn]) (f:=fun x => f (x+NC (z%2))) (s.c.comp (by fun_prop)) (by simpa only [gd,fderiv_comp_add_right,add_sub_cancel_right] using I.comp_add_right (NC (z%2))) n
  --> this : 0 ≤ ∫ (x : Space), kP z ‖x‖ * gd (fun x => f (x + NC (z % 2))) (fun x => f (x + NC (z % 2))) x + (BB z ‖x‖ - rZ z / ‖x‖) * f (x + NC (z % 2)) ^ 2
  simpa only [gd,fderiv_comp_add_right,add_sub_cancel_right] using this
lemma GHN : Nice GH := .sum _ fun k h => (gsN (by linarith [(H.g_ k (mr h)).2]) _).cmul _
lemma VVP : Pot VV := ((((VGB H (by simp)).comp _).add ((VGB H (by simp)).comp _)).add (.const _)).pot
lemma lam0 : 0<lam := mul_pos H.lam_.1 (sub_pos.2 H.lam_.2.1)
def c6 (i:Fin 6) := cns (![0,0,0,0,0,1] i) (![0,0,1,2,3,0] i) (![0,1,0,0,0,0] i)
lemma cnt {f} (s:Sm f) (n:∀ i,c6 i f=0) : 0≤ af f f := by
  have N (z) (h:z<2) (a) (j) (k:j<cn z (sl a)) : cns z a j f=0 := by
    obtain ⟨i,rfl,rfl,rfl⟩ := (by decide : ∀ z<2,∀ a:Fin 4,∀ j<2-(z+sl a),∃ i:Fin 6,![0,0,0,0,0,1] i=z ∧ ![0,0,1,2,3,0] i=a ∧ ![0,1,0,0,0,0] i=j) z h a j k
    --> i : Fin 6;  h : ![0, 0, 0, 0, 0, 1] i < 2
    --> k : ![0, 1, 0, 0, 0, 0] i < cn (![0, 0, 0, 0, 0, 1] i) (sl (![0, 0, 1, 2, 3, 0] i))
    --> ⊢ cns (![0, 0, 0, 0, 0, 1] i) (![0, 0, 1, 2, 3, 0] i) (![0, 1, 0, 0, 0, 0] i) f = 0
    exact n i
  obtain ⟨a,a0,A⟩ := radA H 0 (by simp) s (N _ (by simp))
  --> a : ℝ;  a0 : 0 ≤ a
  --> A : HI volume (fun x => kP 0 ‖x - NC (0 % 2)‖ * gd f f x + (BB 0 ‖x - NC (0 % 2)‖ - rZ 0 / ‖x - NC (0 % 2)‖) * f x ^ 2) a
  obtain ⟨b,b0,B⟩ := radA H 1 (by simp) s (N _ (by simp))
  --> b : ℝ;  b0 : 0 ≤ b
  --> B : HI volume (fun x => kP 1 ‖x - NC (1 % 2)‖ * gd f f x + (BB 1 ‖x - NC (1 % 2)‖ - rZ 1 / ‖x - NC (1 % 2)‖) * f x ^ 2) b
  refine add_nonneg ((add_nonneg a0 b0).trans ((A.add B).le (((gdN s s).int.hi.mul _).add ((VVP H).int (s.n.mul s.n)).hi) fun x => ?_)) (mul_nonneg (lam0 H).le (mul_self_nonneg _))
  --> x : Space
  --> ⊢ kP 0 ‖x - NC (0 % 2)‖ * gd f f x + (BB 0 ‖x - NC (0 % 2)‖ - rZ 0 / ‖x - NC (0 % 2)‖) * f x ^ 2 + (kP 1 ‖x - NC (1 % 2)‖ * gd f f x + (BB 1 ‖x - NC (1 % 2)‖ - rZ 1 / ‖x - NC (1 % 2)‖) * f x ^ 2) ≤ 0.4998 * gd f f x + VV x * (f x * f x)
  have d : ‖NC 0-NC 1‖=2.874 := by rw [←sq_eq_sq₀ (norm_nonneg _) (by norm_num),nsq]; simp [NC,nz]; norm_num
  have c : cl ‖x-NC 1‖≤ cl (2.874-‖x-NC 0‖) := clA H (by linarith [norm_sub_le_norm_sub_add_norm_sub (NC 0) x (NC 1),norm_sub_rev x (NC 0)])
  have g : 0≤ gd f f x := sum_nonneg fun _ _ => mul_self_nonneg _
  obtain ⟨_,_,_,_,_⟩ := H.par_
  --> left✝³ : 0 ≤ par 2;  left✝² : 0 ≤ par 3;  left✝¹ : par 3 < 0.4997;  left✝ : 0 ≤ par 5
  --> right✝ : 1 ≤ par 1 ∧ par 1 ≤ 64 * par 2
  have := mul_le_mul_of_nonneg_left c (by positivity : 0≤ par 3*gd f f x+par 5*f x^2)
  --> this : (par 3 * gd f f x + par 5 * f x ^ 2) * cl ‖x - NC 1‖ ≤ (par 3 * gd f f x + par 5 * f x ^ 2) * cl (2.874 - ‖x - NC 0‖)
  simp [kP,BB,kE,rZ,VV]; /-> ⊢ (0.4997 - par 3 * cl (2.874 - ‖x - NC 0‖)) * gd f f x + (par 6 - par 4 - par 5 * cl (2.874 - ‖x - NC 0‖) + VG 0 ‖x - NC 0‖) * f x ^ 2 + ((1e-4 + par 3 * cl ‖x - NC 1‖) * gd f f x + (par 4 + par 5 * cl ‖x - NC 1‖ + VG 1 ‖x - NC 1‖) * f x ^ 2) ≤ 0.4998 * gd f f x + (VG 0 ‖x - NC 0‖ + VG 1 ‖x - NC 1‖ + par 6) * (f x * f x) -/ linarith
lemma afa {f g u} (a:Sm f) (b:Sm g) (c:Sm u) (t:ℝ) : af (fun x => t*f x+g x) u=t*af f u+af g u := by
  have A : HI volume (fun x => gd (fun x => t*f x+g x) u x) _ := (((gdN a c).int.hi.mul t).add (gdN b c).int.hi).cg (fun x => by unfold gd; erw [(((a.df x).hasFDerivAt.const_mul t).add (b.df x).hasFDerivAt).fderiv]; simp [Fin.sum_univ_three]; ring) rfl
  --> A : HI volume (fun x => gd (fun x => t * f x + g x) u x) ((t * ∫ (x : Space), gd f u x) + ∫ (x : Space), gd g u x)
  have B : HI volume (fun x => VV x*((t*f x+g x)*u x)) _ := ((((VVP H).int (a.n.mul c.n)).hi.mul t).add ((VVP H).int (b.n.mul c.n)).hi).cg (fun x => by ring) rfl
  --> B : HI volume (fun x => VV x * ((t * f x + g x) * u x)) ((t * ∫ (x : Space), VV x * (f x * u x)) + ∫ (x : Space), VV x * (g x * u x))
  have C : HI volume (fun x => GH x*(t*f x+g x)) _ := ((((GHN H).mul a.n).int.hi.mul t).add ((GHN H).mul b.n).int.hi).cg (fun x => by ring) rfl
  --> C : HI volume (fun x => GH x * (t * f x + g x)) ((t * ∫ (x : Space), GH x * f x) + ∫ (x : Space), GH x * g x)
  simp only [af,A.2,B.2,C.2]; ring
lemma afS {ι:Type} (s:Finset ι) (c:ι → ℝ) {f y:ι → Space → ℝ} {u} (a:∀ i∈s,Sm (f i)) (b:Sm u) (h:∀ i∈s,HI volume (fun x => y i x*u x) (af (f i) u)) : HI volume (fun x => (∑ i∈s,c i*y i x)*u x) (af (fun x => ∑ i∈s,c i*f i x) u) := by
  classical
  refine (HI.sum s fun i k => (h i k).mul (c i)).cg (by simp [sum_mul,mul_assoc]) ?_
  --> ⊢ ∑ i ∈ s, c i * af (f i) u = af (fun x => ∑ i ∈ s, c i * f i x) u
  clear h
  induction s using Finset.induction_on with
  --> a : ∀ i ∈ ∅, Sm (f i)  ⊢ ∑ i ∈ ∅, c i * af (f i) u = af (fun x => ∑ i ∈ ∅, c i * f i x) u
  | empty => simp [af,gd]
  --> i : ι;  n : i ∉ s
  --> ih : (∀ i ∈ s, Sm (f i)) → ∑ i ∈ s, c i * af (f i) u = af (fun x => ∑ i ∈ s, c i * f i x) u
  --> a : ∀ i_1 ∈ insert i s, Sm (f i_1)
  --> ⊢ ∑ i ∈ insert i s, c i * af (f i) u = af (fun x => ∑ i ∈ insert i s, c i * f i x) u
  | insert i s n ih => rw [forall_mem_insert] at a; simp only [sum_insert n]; /-> a : Sm (f i) ∧ ∀ x ∈ s, Sm (f x)  ⊢ c i * af (f i) u + ∑ i ∈ s, c i * af (f i) u = af (fun x => c i * f i x + ∑ i ∈ s, c i * f i x) u -/ rw [afa H a.1 (.sum _ _ a.2) b,ih a.2]
lemma YpN {p} (h:p<nx) : Nice (Yp p) := by
  refine .sum _ fun v _ => ((Gr.const _).add ((Gr.const _).mul (.ns _))).nice ?_ _
  --> v : ℕ;  x✝ : v ∈ range 120  ⊢ 1e-2 < Te p v
  have := H.xa_ p h; unfold Te; split_ifs
  --> this : 1e-2 < xa p;  h✝ : v < 112  ⊢ 1e-2 < xa p + va (v / 56) (v % 56)
  · linarith [H.va_ (v/56) (by omega) (v%56) (by omega)]
  --> this : 1e-2 < xa p;  h✝¹ : ¬v < 112;  h✝ : v < 119  ⊢ 1e-2 < ga (v - 112)
  · linarith [(H.g_ (v-112) (by omega)).2]
  --> this : 1e-2 < xa p;  h✝¹ : ¬v < 112;  h✝ : ¬v < 119  ⊢ 1e-2 < xa p
  · exact this
lemma YpI {p} (h:p<nx) {f} (s:Sm f) : HI volume (fun x => Yp p x*f x) (af (gs (xa p) (XC p)) f) := by
  have a := H.xa_ p h
  --> a : 1e-2 < xa p
  have D n : xd p n=‖XC p-NC n‖^2 := by simp [xd,nsq,XC,NC,nc,sum_range_succ]
  have G : HI volume (fun x => GH x*gs (xa p) (XC p) x) (xg p) := (HI.sum (range 7) fun k l => (ovI (a:=xa p) (b:=ga k) (by linarith [(H.g_ k (mr l)).2]) (XC p) (NC 0)).mul (gc k)).cg (fun x => by rw [GH,sum_mul]; sc; ring) (by simp only [xg,D])
  refine ((((lap a (XC p) s).mul 0.4998).add ((VVP H).int ((gsN a (XC p)).mul s.n)).hi).add ((((GHN H).mul s.n).int.hi.mul (xg p)).mul lam)).cg (fun x => ?_) (by rw [af,G.2])
  --> x : Space
  --> ⊢ 0.4998 * ((6 * xa p - 4 * xa p ^ 2 * ‖x - XC p‖ ^ 2) * gs (xa p) (XC p) x * f x) + VV x * (gs (xa p) (XC p) x * f x) + lam * (xg p * (GH x * f x)) = Yp p x * f x
  let T v := (Ta p v+Tb p v*‖x-TC p v‖^2)*gs (Te p v) (TC p v) x
  have A (n) (hn:n<2) : ∑ v∈range 56,T (56*n+v)=VG n ‖x-NC n‖*gs (xa p) (XC p) x := by
    rw [VG,sum_mul]; refine sum_congr rfl fun v k => ?_
    --> v : ℕ;  k : v ∈ range 56
    --> ⊢ T (56 * n + v) = vc n v * rexp (-va n v * ‖x - NC n‖ ^ 2) * gs (xa p) (XC p) x
    have k := mr k
    --> k : v < 56
    obtain ⟨b,c,d,e⟩ : 56*n+v<112 ∧ 56*n+v<119 ∧ (56*n+v)/56=n ∧ (56*n+v)%56=v := by omega
    have : TC p (56*n+v)=mid (xa p) (va n v) (XC p) (NC n) := by
      simp only [TC,Tc,b,d,e,if_true]; ext k; /-> k : Fin 3  ⊢ !₂[(xa p * xc p 0 + va n v * nc n 0) / (xa p + va n v), (xa p * xc p 1 + va n v * nc n 1) / (xa p + va n v), (xa p * xc p 2 + va n v * nc n 2) / (xa p + va n v)].ofLp k = (mid (xa p) (va n v) (XC p) (NC n)).ofLp k -/ fin_cases k <;> simp [mid,XC,NC,nc] <;> ring
    have g := gsm (a:=xa p) (b:=va n v) (by linarith [H.va_ n hn v k]) (XC p) (NC n) x
    --> g : gs (xa p) (XC p) x * gs (va n v) (NC n) x = rexp (-(xa p * va n v / (xa p + va n v)) * ‖XC p - NC n‖ ^ 2) * gs (xa p + va n v) (mid (xa p) (va n v) (XC p) (NC n)) x
    simp only [T,this,Ta,Tb,Te,b,c,d,e,if_true,D,gs] at g ⊢; /-> g : rexp (-xa p * ‖x - XC p‖ ^ 2) * rexp (-va n v * ‖x - NC n‖ ^ 2) = … * rexp (-(xa p + va n v) * ‖x - mid (xa p) (va n v) (XC p) (NC n)‖ ^ 2)  ⊢ (vc n v * rexp (-(xa p * va n v / (xa p + va n v)) * ‖XC p - NC n‖ ^ 2) + 0 * ‖x - mid (xa p) (va n v) (XC p) (NC n)‖ ^ 2) * rexp (-(xa p + va n v) * ‖x - mid (xa p) (va n v) (XC p) (NC n)‖ ^ 2) = … * rexp (-xa p * ‖x - XC p‖ ^ 2) -/ linear_combination -vc n v*g
  have B : ∑ v∈range 7,T (56+56+v)=lam*xg p*GH x := by
    rw [GH,mul_sum]; refine sum_congr rfl fun v k => ?_
    --> v : ℕ;  k : v ∈ range 7  ⊢ T (56 + 56 + v) = lam * xg p * (gc v * gs (ga v) (NC 0) x)
    have : 112+v<119 := by have := mr k; /-> this : v < 7 -/ omega
    simp [T,Ta,Tb,Te,TC,Tc,this,NC,nc]; /-> ⊢ lam * xg p * gc v * gs (ga v) !₂[0, 0, nz 0] x = lam * xg p * (gc v * gs (ga v) !₂[0, 0, nz 0] x) -/ ring
  have C : Yp p x=∑ v∈range (56+56+7+1),T v := rfl
  have A0 := A 0 (by simp); have A1 := A 1 (by simp); simp only [mul_zero,zero_add,mul_one] at A0 A1
  --> A0 : ∑ x ∈ range 56, T x = VG 0 ‖x - NC 0‖ * gs (xa p) (XC p) x
  --> A1 : ∑ x ∈ range 56, T (56 + x) = VG 1 ‖x - NC 1‖ * gs (xa p) (XC p) x
  rw [C,sum_range_succ T (56+56+7),sum_range_add T (56+56) 7,sum_range_add T 56 56,A0,A1,B]
  --> ⊢ … = (VG 0 ‖x - NC 0‖ * gs (xa p) (XC p) x + VG 1 ‖x - NC 1‖ * gs (xa p) (XC p) x + lam * xg p * GH x + T (56 + 56 + 7)) * f x
  simp [T,Ta,Tb,Te,TC,Tc,XC,VV]; ring
lemma YaN (a) : Nice (Ya a) := .sum _ fun _ h => (YpN H (mr h)).cmul _
lemma XaS (a) : Sm (Xa a) := .sum _ _ fun p h => gsS (H.xa_ p (mr h)) _
lemma Te0 {p} (h:p<nx) (v) : 0<Te p v := …  -- left out, as it's much like another proof
omit H in
lemma d3 (a b:ℕ → ℝ) : ‖(!₂[a 0,a 1,a 2]-!₂[b 0,b 1,b 2]:Space)‖^2=∑ k∈range 3,(a k-b k)^2 := by simp [nsq,sum_range_succ]
lemma MMI (a b) : HI volume (fun x => Ya a x*Xa b x) (MM a b) := HI.bil _ _ _ _ fun p h q k =>
  (HI.sum (range 120) fun v _ => ipI (a:=Te p v) (b:=xa q) (by linarith [Te0 H (mr h) v,H.xa_ q (mr k)]) (Ta p v) (Tb p v) 1 0 (TC p v) (XC q)).cg (by simp [Yp,sum_mul]) (by simp only [XY,TC,XC,d3 (Tc p _) (xc q)])
lemma GGI (a b) : HI volume (fun x => Ya a x*Ya b x) (GG a b) := by
  have A (p) (h:p∈range nx) (q) (k:q∈range nx) (l:q≤ p) : HI volume (fun x => Yp p x*Yp q x) (Y0 p q) :=
    (HI.sum (range 120) fun v _ => HI.sum (range 120) fun w _ => ipI (add_pos (Te0 H (mr h) v) (Te0 H (mr k) w)) (Ta p v) (Tb p v) (Ta q w) (Tb q w) (TC p v) (TC q w)).cg (by simp [Yp,sum_mul_sum]) (by simp only [Y0,l,if_true,TC,d3 (Tc p _) (Tc q _)])
  refine HI.bil _ _ _ _ fun p h q k => ?_
  --> p : ℕ;  h : p ∈ range nx;  q : ℕ;  k : q ∈ range nx  ⊢ HI volume (fun x => Yp p x * Yp q x) (YY p q)
  unfold YY; split_ifs with l
  --> l : q ≤ p  ⊢ HI volume (fun x => Yp p x * Yp q x) (Y0 p q)
  exacts [A p h q k l,(A q k p h (by omega)).cg (fun _ => mul_comm _ _) rfl]
lemma leh {f} (s:Sm f) : -∑ a∈range 6,(∫ x,Ya a x*f x)^2≤ af f f := by
  let X (c:ℕ → ℝ) x := ∑ a∈range 6,c a*Xa a x
  have S c : Sm (X c) := .sum _ _ fun a _ => XaS H a
  have I (c:ℕ → ℝ) {u} (t:Sm u) : HI volume (fun x => (∑ a∈range 6,c a*Ya a x)*u x) (af (X c) u) := afS H _ _ (fun a _ => XaS H a) t fun a _ => afS H _ _ (fun p h => gsS (H.xa_ p (mr h)) _) t fun p h => YpI H (mr h) t
  have N c : af (X c) (X c)≤ -∑ a∈range 6,c a^2 := by
    rw [←(I c (S c)).2,(HI.bil (range 6) (range 6) c c fun a _ b _ => MMI H a b).2]
    --> ⊢ ∑ i ∈ range 6, ∑ j ∈ range 6, c i * c j * MM i j ≤ -∑ a ∈ range 6, c a ^ 2
    have := H.M_ c; norm_num [sum_range_succ] at this ⊢; linarith
  let M : Matrix (Fin 6) (Fin 6) ℝ := fun i a => c6 i (Xa a)
  let ex (c:Fin 6 → ℝ) (n:ℕ) := c (Fin.ofNat 6 n)
  have L (c i) {u} (t:Continuous u) : c6 i (fun x => X (ex c) x+u x)=M.mulVecLin c i+c6 i u := by
    have xc a := (XaS H a).n.1
    --> xc : ∀ (a : ℕ), Continuous (Xa a)
    have this (z a j) : cns z a j (fun x => X (ex c) x+u x)=∑ b:Fin 6,c b*cns z a j (Xa b)+cns z a j u :=
      (((HI.sum univ fun (b:Fin 6) _ => (sI fun w => Xa b (rx z (nd z (sl a) j)•w.1+NC (z%2))*ps (sY a) w).mul (c b)).add (sI fun w => u (rx z (nd z (sl a) j)•w.1+NC (z%2))*ps (sY a) w)).cg (by simp [X,ex,sum_range,add_mul,sum_mul,mul_assoc]) rfl).2
    rw [c6,this]; congr 1; /-> ⊢ ∑ b, c b * cns (![0, 0, 0, 0, 0, 1] i) (![0, 0, 1, 2, 3, 0] i) (![0, 1, 0, 0, 0, 0] i) (Xa ↑b) = M.mulVecLin c i -/ exact sum_congr rfl fun _ _ => mul_comm _ _
  have inj : Injective M.mulVecLin := (injective_iff_map_eq_zero _).2 fun c h => by
    --> c : Fin 6 → ℝ;  h : M.mulVecLin c = 0  ⊢ c = 0
    have := (cnt H (S (ex c)) fun i => by have := L c i (continuous_const (y:=0)); rw [h] at this; simpa [c6,cns] using this).trans (N _)
    --> this : 0 ≤ -∑ a ∈ range 6, ex c a ^ 2
    have z : ∑ a,c a^2=0 := le_antisymm (by simpa [ex,sum_range] using this) (by positivity)
    ext a; /-> a : Fin 6  ⊢ c a = 0 a -/ simpa using (sum_eq_zero_iff_of_nonneg fun _ _ => sq_nonneg _).1 z a (mem_univ a)
  obtain ⟨c,h⟩ := LinearMap.surjective_of_injective inj fun i => -c6 i f
  --> c : Fin 6 → ℝ;  h : M.mulVecLin c = fun i => -c6 i f
  have p := cnt H ((S (ex c)).add s) fun i => by rw [L c i s.n.1,h]; /-> i : Fin 6  ⊢ (fun i => -c6 i f) i + c6 i f = 0 -/ simp
  --> p : 0 ≤ af (fun x => X (ex c) x + f x) fun x => X (ex c) x + f x
  generalize ex c=e at p
  --> e : ℕ → ℝ;  p : 0 ≤ af (fun x => X e x + f x) fun x => X e x + f x
  have A {u} (t:Sm u) := afa H (S e) s t 1
  --> A : ∀ {u : Space → ℝ}, Sm u → af (fun x => 1 * X e x + f x) u = 1 * af (X e) u + af f u
  simp only [one_mul] at A
  --> A : ∀ {u : Space → ℝ}, Sm u → af (fun x => X e x + f x) u = af (X e) u + af f u
  rw [A ((S e).add s),afs (X e),afs f,A (S e),A s,afs f (X e)] at p
  --> p : 0 ≤ af (X e) (X e) + af (X e) f + (af (X e) f + af f f)
  have B := (I e s).le (HI.sum (range 6) fun a _ => ((YaN H a).mul s.n).int.hi.mul (e a)) (by simp [sum_mul,mul_assoc])
  --> B : af (X e) f ≤ ∑ i ∈ range 6, e i * ∫ (x : Space), Ya i x * f x
  have C := sum_le_sum (s:=range 6) fun a _ => two_mul_le_add_sq (e a) (∫ x,Ya a x*f x)
  --> C : ∑ i ∈ range 6, 2 * e i * ∫ (x : Space), Ya i x * f x ≤ ∑ i ∈ range 6, (e i ^ 2 + (∫ (x : Space), Ya i x * f x) ^ 2)
  simp only [mul_assoc,←mul_sum,sum_add_distrib] at C; /-> C : 2 * ∑ i ∈ range 6, e i * ∫ (x : Space), Ya i x * f x ≤ ∑ x ∈ range 6, e x ^ 2 + ∑ x ∈ range 6, (∫ (x_1 : Space), Ya x x_1 * f x_1) ^ 2 -/ linarith [N e]
lemma V1P : Pot V1 := ((((shB sU).comp fun x:Space => ‖x-NC 0‖).add ((UHB H 0).comp _)).add ((UHB H 1).comp _)).pot.sub ((potC _ _).add (potC _ _))
lemma oneb {f} (s:Sm f) {n} (hn:n<2) : 0≤1/2*(∫ x,gd f f x)+(∫ x,V1 x*f x^2)+(par 6+1/7+kap n)*(∫ x,f x^2)+lam*(∫ x,GH x*f x)^2+∑ a∈range 6,wt n a*(∫ x,Ya a x*f x)^2 := by
  obtain ⟨a,a0,A⟩ := radA H 2 (by simp) s (by unfold cn; /-> ⊢ ∀ (a : Fin 4), ∀ j < 2 - (2 + sl a), cns 2 a j f = 0 -/ omega)
  --> a : ℝ;  a0 : 0 ≤ a
  --> A : HI volume (fun x => kP 2 ‖x - NC (2 % 2)‖ * gd f f x + (BB 2 ‖x - NC (2 % 2)‖ - rZ 2 / ‖x - NC (2 % 2)‖) * f x ^ 2) a
  obtain ⟨b,b0,B⟩ := radA H 3 (by simp) s (by unfold cn; /-> ⊢ ∀ (a : Fin 4), ∀ j < 2 - (3 + sl a), cns 3 a j f = 0 -/ omega)
  --> b : ℝ;  b0 : 0 ≤ b
  --> B : HI volume (fun x => kP 3 ‖x - NC (3 % 2)‖ * gd f f x + (BB 3 ‖x - NC (3 % 2)‖ - rZ 3 / ‖x - NC (3 % 2)‖) * f x ^ 2) b
  have R := ((A.add B).add (((gdN s s).int.hi.mul 0.4998).add ((VVP H).int (s.n.mul s.n)).hi)).le ((((gdN s s).int.hi.mul (1/2)).add ((V1P H).int s.n.sq).hi).add (s.n.sq.int.hi.mul (par 6+1/7))) fun x => by
    --> x : Space
    --> ⊢ kP 2 ‖x - NC (2 % 2)‖ * gd f f x + (BB 2 ‖x - NC (2 % 2)‖ - rZ 2 / ‖x - NC (2 % 2)‖) * f x ^ 2 + (kP 3 ‖x - NC (3 % 2)‖ * gd f f x + (BB 3 ‖x - NC (3 % 2)‖ - rZ 3 / ‖x - NC (3 % 2)‖) * f x ^ 2) + (0.4998 * gd f f x + VV x * (f x * f x)) ≤ 1 / 2 * gd f f x + V1 x * f x ^ 2 + (par 6 + 1 / 7) * f x ^ 2
    apply le_of_eq; norm_num [kP,BB,rZ,nq,VV,V1,VG]; ring
  --> R : a + b + ((0.4998 * ∫ (x : Space), gd f f x) + ∫ (x : Space), VV x * (f x * f x)) ≤ ((1 / 2 * ∫ (x : Space), gd f f x) + ∫ (x : Space), V1 x * f x ^ 2) + (par 6 + 1 / 7) * ∫ (x : Space), f x ^ 2
  have L := leh H s; unfold af at L
  --> L : -∑ a ∈ range 6, (∫ (x : Space), Ya a x * f x) ^ 2 ≤ ((0.4998 * ∫ (x : Space), gd f f x) + ∫ (x : Space), VV x * (f x * f x)) + lam * ((∫ (x : Space), GH x * f x) * ∫ (x : Space), GH x * f x)
  let c a := (∫ x,Ya a x*f x)/dd a
  have C := (((HI.sum (range 6) fun a _ => ((YaN H a).mul s.n).int.hi.mul (c a)).mul 2).sub (HI.bil (range 6) (range 6) c c fun a _ b _ => GGI H a b)).le s.n.sq.int.hi fun x => by
    --> x : Space
    --> ⊢ 2 * ∑ i ∈ range 6, c i * (Ya i x * f x) - (∑ i ∈ range 6, c i * Ya i x) * ∑ j ∈ range 6, c j * Ya j x ≤ f x ^ 2
    simp only [←mul_assoc,←sum_mul]; /-> ⊢ (2 * ∑ i ∈ range 6, c i * Ya i x) * f x - (∑ i ∈ range 6, c i * Ya i x) * ∑ i ∈ range 6, c i * Ya i x ≤ f x ^ 2 -/ linarith [sq_nonneg (f x-∑ a∈range 6,c a*Ya a x)]
  --> C : (2 * ∑ i ∈ range 6, c i * ∫ (x : Space), Ya i x * f x) - ∑ i ∈ range 6, ∑ j ∈ range 6, c i * c j * GG i j ≤ ∫ (x : Space), f x ^ 2
  have D : ∑ a∈range 6,(2*c a*(∫ x,Ya a x*f x)-dd a*c a^2)≤∫ x,f x^2 := by
    have := H.G_ c; simp [sum_range_succ] at this C ⊢; /-> ⊢ (((((2 * c 0 * ∫ (x : Space), Ya 0 x * f x) + 2 * c 1 * ∫ (x : Space), Ya 1 x * f x) + 2 * c 2 * ∫ (x : Space), Ya 2 x * f x) + 2 * c 3 * ∫ (x : Space), Ya 3 x * f x) + 2 * c 4 * ∫ (x : Space), Ya 4 x * f x) + 2 * c 5 * ∫ (x : Space), Ya 5 x * f x ≤ (∫ (x : Space), f x ^ 2) + (dd 0 * c 0 ^ 2 + dd 1 * c 1 ^ 2 + dd 2 * c 2 ^ 2 + dd 3 * c 3 ^ 2 + dd 4 * c 4 ^ 2 + dd 5 * c 5 ^ 2) -/ linarith only [this,C]
  have D := mul_le_mul_of_nonneg_left D (H.d_.2 n hn)
  --> D : kap n * … ≤ kap n * ∫ (x : Space), f x ^ 2
  have E : ∑ a∈range 6,(∫ x,Ya a x*f x)^2≤ kap n*∑ a∈range 6,(2*c a*(∫ x,Ya a x*f x)-dd a*c a^2)+∑ a∈range 6,wt n a*(∫ x,Ya a x*f x)^2 := by
    rw [mul_sum,←sum_add_distrib]; refine sum_le_sum fun a h => ?_
    --> a0 : 0 ≤ a✝;  A : HI volume … a✝;  R : a✝ + b + … ≤ …;  a : ℕ;  h : a ∈ range 6
    --> ⊢ (∫ (x : Space), Ya a x * f x) ^ 2 ≤ kap n * … + …
    have := (H.d_.1 a (mr h)).1
    --> this : 0 < dd a
    have w : 1-kap n/dd a≤ wt n a := le_max_right _ _
    grw [←w]; apply le_of_eq; simp only [c]; generalize (∫ x,Ya a x*f x)=t; field_simp; /-> t : ℝ  ⊢ t ^ 2 * dd a = t ^ 2 * (kap n * (2 - 1) + (dd a - kap n)) -/ ring
  linarith
end
end
section
set_option maxHeartbeats 1000000
noncomputable section
open MeasureTheory Real Finset Function Numerics
def PK (K:Fin 8 → Fin 8 → ℝ) := ∀ a:Fin 8 → ℝ,0 ≤ ∑ i,∑ j,a i*a j*K i j
lemma PK.zero : PK fun _ _ => 0 := by simp [PK]
lemma PK.one : PK fun _ _ => 1 := fun a => by simp only [mul_one,←sum_mul_sum]; /-> ⊢ 0 ≤ (∑ i, a i) * ∑ i, a i -/ exact mul_self_nonneg _
lemma PK.add {K L} (h:PK K) (k:PK L) : PK fun i j => K i j+L i j := fun a => by simp only [mul_add,sum_add_distrib]; /-> ⊢ 0 ≤ ∑ x, ∑ x_1, a x * a x_1 * K x x_1 + ∑ x, ∑ x_1, a x * a x_1 * L x x_1 -/ exact add_nonneg (h a) (k a)
lemma PK.cg {K L} (h:PK K) (k:∀ i j,K i j=L i j) : PK L := by rwa [←funext₂ k]
lemma PK.scl {K} (h:PK K) {c:ℝ} (k:0 ≤ c) (f:Fin 8 → ℝ) : PK fun i j => c*f i*f j*K i j := fun a => (mul_nonneg k (h fun i => a i*f i)).trans_eq (by simp only [mul_sum]; sc; /-> x✝³ : Fin 8;  x✝² : x✝³ ∈ univ;  x✝¹ : Fin 8;  x✝ : x✝¹ ∈ univ  ⊢ c * (a x✝³ * f x✝³ * (a x✝¹ * f x✝¹) * K x✝³ x✝¹) = a x✝³ * a x✝¹ * (c * f x✝³ * f x✝¹ * K x✝³ x✝¹) -/ ring)
def ch (w q:ℝ) : ℕ → ℝ | 0 => 1 | 1 => w | n+2 => 2*w*ch w q (n+1)-q*ch w q n
lemma chE (z:ℂ) (n) : ch z.re (z.re^2+z.im^2) n=(z^n).re := by
  induction n using Nat.twoStepInduction with
  | zero => simp [ch]
  | one => simp [ch]
  | more n a b => rw [ch,a,b]; simp [pow_succ]; ring
def LG (l) (x:ℝ) := ∑ n∈range 8,lg l n*x^n
lemma LG1 {l} (h:l<8) : LG l 1=1 := by interval_cases l <;> norm_num [LG,sum_range_succ,lg]
lemma LG0 (x) : LG 0 x=1 := by norm_num [LG,sum_range_succ,lg]
lemma LGa (z:Fin 8 → ℝ) (w:Fin 8 → Fin 8 → ℝ) (h:∀ m,PK fun i j => ch (w i j) ((1-z i^2)*(1-z j^2)) m) {l} (hl:l<8) : PK fun i j => LG l (w i j+z i*z j) := by
  interval_cases l
  --> hl : 0 < 8  ⊢ PK fun i j => LG 0 (w i j + z i * z j)
  · refine (PK.zero.add ((h 0).scl (c:=1) (by norm_num) fun i => 1)).cg fun i j => ?_
    --> i j : Fin 8
    --> ⊢ 0 + 1 * 1 * 1 * ch (w i j) ((1 - z i ^ 2) * (1 - z j ^ 2)) 0 = LG 0 (w i j + z i * z j)
    norm_num [LG,sum_range_succ,lg,ch] <;> ring
  --> hl : 1 < 8  ⊢ PK fun i j => LG 1 (w i j + z i * z j)
  · refine ((PK.zero.add ((h 0).scl (c:=1) (by norm_num) fun i => z i)).add ((h 1).scl (c:=1) (by norm_num) fun i => 1)).cg fun i j => ?_
    --> i j : Fin 8
    --> ⊢ 0 + 1 * z i * z j * ch (w i j) ((1 - z i ^ 2) * (1 - z j ^ 2)) 0 + 1 * 1 * 1 * ch (w i j) ((1 - z i ^ 2) * (1 - z j ^ 2)) 1 = LG 1 (w i j + z i * z j)
    norm_num [LG,sum_range_succ,lg,ch] <;> ring
  --> hl : 2 < 8  ⊢ PK fun i j => LG 2 (w i j + z i * z j)
  · refine (((PK.zero.add ((h 0).scl (c:=1) (by norm_num) fun i => 3*z i^2/2 - 1/2)).add ((h 1).scl (c:=1/3) (by norm_num) fun i => 3*z i)).add ((h 2).scl (c:=1/12) (by norm_num) fun i => 3)).cg fun i j => ?_
    --> i j : Fin 8
    --> ⊢ 0 + 1 * (3 * z i ^ 2 / 2 - 1 / 2) * (3 * z j ^ 2 / 2 - 1 / 2) * ch (w i j) ((1 - z i ^ 2) * (1 - z j ^ 2)) 0 + 1 / 3 * (3 * z i) * (3 * z j) * ch (w i j) ((1 - z i ^ 2) * (1 - z j ^ 2)) 1 + 1 / 12 * 3 * 3 * ch (w i j) ((1 - z i ^ 2) * (1 - z j ^ 2)) 2 = LG 2 (w i j + z i * z j)
    norm_num [LG,sum_range_succ,lg,ch] <;> ring
  --> hl : 3 < 8  ⊢ PK fun i j => LG 3 (w i j + z i * z j)
  · refine ((((PK.zero.add ((h 0).scl (c:=1) (by norm_num) fun i => 5*z i^3/2 - 3*z i/2)).add ((h 1).scl (c:=1/6) (by norm_num) fun i => 15*z i^2/2 - 3/2)).add ((h 2).scl (c:=1/60) (by norm_num) fun i => 15*z i)).add ((h 3).scl (c:=1/360) (by norm_num) fun i => 15)).cg fun i j => ?_
    --> i j : Fin 8
    --> ⊢ 0 + 1 * (5 * z i ^ 3 / 2 - 3 * z i / 2) * (5 * z j ^ 3 / 2 - 3 * z j / 2) * ch (w i j) ((1 - z i ^ 2) * (1 - z j ^ 2)) 0 + 1 / 6 * (15 * z i ^ 2 / 2 - 3 / 2) * (15 * z j ^ 2 / 2 - 3 / 2) * ch (w i j) ((1 - z i ^ 2) * (1 - z j ^ 2)) 1 + 1 / 60 * (15 * z i) * (15 * z j) * ch (w i j) ((1 - z i ^ 2) * (1 - z j ^ 2)) 2 + 1 / 360 * 15 * 15 * ch (w i j) ((1 - z i ^ 2) * (1 - z j ^ 2)) 3 = LG 3 (w i j + z i * z j)
    norm_num [LG,sum_range_succ,lg,ch] <;> ring
  --> hl : 4 < 8  ⊢ PK fun i j => LG 4 (w i j + z i * z j)
  · refine (((((PK.zero.add ((h 0).scl (c:=1) (by norm_num) fun i => 35*z i^4/8 - 15*z i^2/4 + 3/8)).add ((h 1).scl (c:=1/10) (by norm_num) fun i => 35*z i^3/2 - 15*z i/2)).add ((h 2).scl (c:=1/180) (by norm_num) fun i => 15*(7*z i^2 - 1)/2)).add ((h 3).scl (c:=1/2520) (by norm_num) fun i => 105*z i)).add ((h 4).scl (c:=1/20160) (by norm_num) fun i => 105)).cg fun i j => ?_
    --> i j : Fin 8  ⊢ (long)
    norm_num [LG,sum_range_succ,lg,ch] <;> ring
  --> hl : 5 < 8  ⊢ PK fun i j => LG 5 (w i j + z i * z j)
  · refine ((((((PK.zero.add ((h 0).scl (c:=1) (by norm_num) fun i => 63*z i^5/8 - 35*z i^3/4 + 15*z i/8)).add ((h 1).scl (c:=1/15) (by norm_num) fun i => 315*z i^4/8 - 105*z i^2/4 + 15/8)).add ((h 2).scl (c:=1/420) (by norm_num) fun i => 105*z i*(3*z i^2 - 1)/2)).add ((h 3).scl (c:=1/10080) (by norm_num) fun i => 105*(9*z i^2 - 1)/2)).add ((h 4).scl (c:=1/181440) (by norm_num) fun i => 945*z i)).add ((h 5).scl (c:=1/1814400) (by norm_num) fun i => 945)).cg fun i j => ?_
    --> i j : Fin 8  ⊢ (long)
    norm_num [LG,sum_range_succ,lg,ch] <;> ring
  --> hl : 6 < 8  ⊢ PK fun i j => LG 6 (w i j + z i * z j)
  · refine (((((((PK.zero.add ((h 0).scl (c:=1) (by norm_num) fun i => 231*z i^6/16 - 315*z i^4/16 + 105*z i^2/16 - 5/16)).add ((h 1).scl (c:=1/21) (by norm_num) fun i => 693*z i^5/8 - 315*z i^3/4 + 105*z i/8)).add ((h 2).scl (c:=1/840) (by norm_num) fun i => 105*(33*z i^4 - 18*z i^2 + 1)/8)).add ((h 3).scl (c:=1/30240) (by norm_num) fun i => 315*z i*(11*z i^2 - 3)/2)).add ((h 4).scl (c:=1/907200) (by norm_num) fun i => 945*(11*z i^2 - 1)/2)).add ((h 5).scl (c:=1/19958400) (by norm_num) fun i => 10395*z i)).add ((h 6).scl (c:=1/239500800) (by norm_num) fun i => 10395)).cg fun i j => ?_
    --> i j : Fin 8  ⊢ (long)
    norm_num [LG,sum_range_succ,lg,ch] <;> ring
  --> hl : 7 < 8  ⊢ PK fun i j => LG 7 (w i j + z i * z j)
  · refine ((((((((PK.zero.add ((h 0).scl (c:=1) (by norm_num) fun i => 429*z i^7/16 - 693*z i^5/16 + 315*z i^3/16 - 35*z i/16)).add ((h 1).scl (c:=1/28) (by norm_num) fun i => 3003*z i^6/16 - 3465*z i^4/16 + 945*z i^2/16 - 35/16)).add ((h 2).scl (c:=1/1512) (by norm_num) fun i => 63*z i*(143*z i^4 - 110*z i^2 + 15)/8)).add ((h 3).scl (c:=1/75600) (by norm_num) fun i => 315*(143*z i^4 - 66*z i^2 + 3)/8)).add ((h 4).scl (c:=1/3326400) (by norm_num) fun i => 3465*z i*(13*z i^2 - 3)/2)).add ((h 5).scl (c:=1/119750400) (by norm_num) fun i => 10395*(13*z i^2 - 1)/2)).add ((h 6).scl (c:=1/3113510400) (by norm_num) fun i => 135135*z i)).add ((h 7).scl (c:=1/43589145600) (by norm_num) fun i => 135135)).cg fun i j => ?_
    --> i j : Fin 8  ⊢ (long)
    norm_num [LG,sum_range_succ,lg,ch] <;> ring
lemma in3 (x y:Space) : inner ℝ x y=x 0*y 0+x 1*y 1+x 2*y 2 := by simp [PiLp.inner_apply,Fin.sum_univ_three,mul_comm]
lemma LGp (u:Cf) (h:∀ i,‖u i‖=1) {l} (hl:l<8) : PK fun i j => LG l (inner ℝ (u i) (u j)) := by
  simp only [in3]; refine LGa (u · 2) _ (fun m => ?_) hl
  --> m : ℕ
  --> ⊢ PK fun i j => ch ((u i).ofLp 0 * (u j).ofLp 0 + (u i).ofLp 1 * (u j).ofLp 1) ((1 - (u i).ofLp 2 ^ 2) * (1 - (u j).ofLp 2 ^ 2)) m
  let z (i) : ℂ := ⟨u i 0,u i 1⟩
  have e (i) : 1-u i 2^2=u i 0^2+u i 1^2 := by have := nsq (u i); rw [h] at this; /-> this : 1 ^ 2 = (u i).ofLp 0 ^ 2 + (u i).ofLp 1 ^ 2 + (u i).ofLp 2 ^ 2 -/ linarith
  refine ((PK.one.scl zero_le_one fun i => (z i^m).re).add (PK.one.scl zero_le_one fun i => (z i^m).im)).cg fun i j => ?_
  --> i j : Fin 8  ⊢ 1 * (z i ^ m).re * (z j ^ m).re * 1 + 1 * (z i ^ m).im * (z j ^ m).im * 1 = …
  convert (chE (z i*starRingEnd ℂ (z j)) m).symm using 1
  --> ⊢ … = ((z i * (starRingEnd ℂ) (z j)) ^ m).re
  · rw [mul_pow,←map_pow,Complex.mul_re,Complex.conj_re,Complex.conj_im]; /-> ⊢ … = (z i ^ m).re * (z j ^ m).re - (z i ^ m).im * -(z j ^ m).im -/ ring
  --> ⊢ … = ch (z i * (starRingEnd ℂ) (z j)).re ((z i * (starRingEnd ℂ) (z j)).re ^ 2 + (z i * (starRingEnd ℂ) (z j)).im ^ 2) m
  · rw [e,e]; /-> ⊢ ch … (((u i).ofLp 0 ^ 2 + (u i).ofLp 1 ^ 2) * ((u j).ofLp 0 ^ 2 + (u j).ofLp 1 ^ 2)) m = … -/ congr 1 <;> simp [z] <;> ring
open Classical in
def un (x:Space) : Space := if x=0 then ee 0 else ‖x‖⁻¹•x
lemma un1 (x) : ‖un x‖=1 := by unfold un; split_ifs with h <;> simp [ee,norm_smul,h]
lemma un2 (x:Space) : ‖x‖•un x=x := by unfold un; split_ifs with h <;> simp [h]
@[fun_prop] lemma unM : Measurable un := Measurable.ite (measurableSet_singleton 0) measurable_const (by fun_prop)
def cs (x y:Space) : ℝ := inner ℝ (un x) (un y)
lemma cs1 (x y) : |cs x y| ≤ 1 := by simpa [un1,cs] using abs_real_inner_le_norm (un x) (un y)
lemma css (x y) : cs x y=cs y x := real_inner_comm _ _
def PP (x y:Space) := pA (sh ‖x‖) (sh ‖y‖)+pB (sh ‖x‖) (sh ‖y‖)*cs x y
def SK (x y:Space) := ∑ l∈range 8,sC l (sh ‖x‖) (sh ‖y‖)*LG l (cs x y)
lemma PPs (x y) : PP x y=PP y x := by simp only [PP,pA,pB,css x,max_comm,min_comm]
lemma SKs (x y) : SK x y=SK y x := by simp only [SK,sC,css x,mul_comm]
lemma tay (Q:ℕ → ℝ) (k) (X:ℝ) : ∑ n∈range 8,Q n*X^n=∑ m∈range 8,(∑ n∈range 8,Q n*tb k n m)*(X-cm k)^m := by
  simp [sum_range_succ,tb,Nat.choose]; ring
lemma pg {i j} (h:pairgap i j=0) {X:ℝ} (x:|X| ≤ 1) {S} (s:S=(gy (i+1)-gy j)^2+2*gy (i+1)*gy (j+1)*(1-X)) : ∃ T:ℝ,0 ≤ T ∧ ∑ l∈range 8,sC l i j*LG l X+hw S+1/(pA i j+pB i j*X) ≤ T*(3-T^2*S)/2+se i+se j ∨ ¬(|pB i j|<pA i j ∧ ∀ t<6,0 ≤ hc t) := by
  by_cases p:|pB i j|<pA i j ∧ ∀ t<6,0 ≤ hc t
  swap; /-> p : ¬(|pB i j| < pA i j ∧ ∀ t < 6, 0 ≤ hc t) -/ exact ⟨0,.inr p⟩
  --> p : |pB i j| < pA i j ∧ ∀ t < 6, 0 ≤ hc t
  have ex (n:ℕ) : ck (n+1) ≤ X → ∃ k ≤ n,ck (k+1) ≤ X ∧ X ≤ ck k := by
    induction n with
    --> ⊢ ck (0 + 1) ≤ X → ∃ k ≤ 0, ck (k + 1) ≤ X ∧ X ≤ ck k
    | zero => exact fun h => ⟨0,le_rfl,h,by simpa [ck] using (abs_le.1 x).2⟩
    --> ih : ck (n + 1) ≤ X → ∃ k ≤ n, ck (k + 1) ≤ X ∧ X ≤ ck k
    --> ⊢ ck (n + 1 + 1) ≤ X → ∃ k ≤ n + 1, ck (k + 1) ≤ X ∧ X ≤ ck k
    | succ n ih => intro h; rcases le_total (ck (n+1)) X with a|a; (obtain ⟨k,b,c⟩ := ih a; exact ⟨k,by omega,c⟩); /-> h : ck (n + 1 + 1) ≤ X;  a : X ≤ ck (n + 1) -/ exact ⟨_,le_rfl,h,a⟩
  obtain ⟨k,k1,k2,k3⟩ := ex 79 (by norm_num [ck]; /-> ⊢ -1 ≤ X -/ exact (abs_le.1 x).1)
  --> k : ℕ;  k1 : k ≤ 79;  k2 : ck (k + 1) ≤ X;  k3 : X ≤ ck k
  have h := sum_eq_zero_iff.1 h k (mem_range.2 (by omega))
  simp only [ite_eq_left_iff,one_ne_zero,imp_false,not_not] at h
  generalize (gy (i+1)-gy j)^2=D at *
  --> D : ℝ;  s : S = D + 2 * gy (i + 1) * gy (j + 1) * (1 - X)
  generalize 2*gy (i+1)*gy (j+1)=E at *
  --> E : ℝ;  s : S = D + E * (1 - X)
  refine ⟨1/√(D+E*(1-cm k)),.inl ⟨by positivity,?_⟩⟩
  --> ⊢ … ≤ 1 / √(D + E * (1 - cm k)) * (3 - (1 / √(D + E * (1 - cm k))) ^ 2 * S) / 2 + se i + se j
  generalize 1/√(D+E*(1-cm k))=T at *
  --> T : ℝ
  --> ⊢ ∑ l ∈ range 8, sC l i j * LG l X + hw S + 1 / (pA i j + pB i j * X) ≤ T * (3 - T ^ 2 * S) / 2 + se i + se j
  obtain ⟨Y,hY⟩ : ∃ Y:ℕ → ℝ,∀ m,∑ n∈range 8,(∑ l∈range 8,sC l i j*lg l n)*tb k n m=Y m := ⟨_,fun _ => rfl⟩
  have e : ∑ l∈range 8,sC l i j*LG l X=∑ m∈range 8,Y m*(X-cm k)^m := by
    simp only [←hY]; rw [←tay]; simp only [LG,mul_sum,sum_mul,mul_assoc]; /-> ⊢ ∑ l ∈ range 8, ∑ i_1 ∈ range 8, sC l i j * (lg l i_1 * X ^ i_1) = ∑ x ∈ range 8, ∑ x_1 ∈ range 8, sC x_1 i j * (lg x_1 x * X ^ x) -/ exact sum_comm
  simp only [hY] at h
  --> h : Y 0 + ∑ x ∈ range 6, |Y (x + 2)| * th k x + Y 1 * (ck k - cm k) + hw (D + E * (1 - ck k)) + 1 / (pA i j + pB i j * ck k) - T * (3 - T ^ 2 * (D + E * (1 - ck k))) / 2 ≤ se i + se j ∧ Y 0 + ∑ x ∈ range 6, |Y (x + 2)| * th k x + Y 1 * (ck (k + 1) - cm k) + hw (D + E * (1 - ck (k + 1))) + 1 / (pA i j + pB i j * ck (k + 1)) - T * (3 - T ^ 2 * (D + E * (1 - ck (k + 1)))) / 2 ≤ se i + se j
  rw [e,sum_range_succ',sum_range_succ']
  --> ⊢ ∑ k_1 ∈ range 6, Y (k_1 + 1 + 1) * (X - cm k) ^ (k_1 + 1 + 1) + Y (0 + 1) * (X - cm k) ^ (0 + 1) + Y 0 * (X - cm k) ^ 0 + hw S + 1 / (pA i j + pB i j * X) ≤ …
  have r : ∑ m∈range 6,Y (m+1+1)*(X-cm k)^(m+1+1) ≤ ∑ m∈range 6,|Y (m+2)| *th k m := sum_le_sum fun m _ => (le_abs_self _).trans (by
    --> m : ℕ;  x✝ : m ∈ range 6  ⊢ |Y (m + 1 + 1) * (X - cm k) ^ (m + 1 + 1)| ≤ |Y (m + 2)| * th k m
    rw [abs_mul,abs_pow]; refine mul_le_mul_of_nonneg_left (pow_le_pow_left₀ (abs_nonneg _) ?_ _) (abs_nonneg _)
    --> ⊢ |X - cm k| ≤ (ck k - ck (k + 1)) / 2
    rw [abs_le,cm]; /-> ⊢ -((ck k - ck (k + 1)) / 2) ≤ X - (ck k + ck (k + 1)) / 2 ∧ X - (ck k + ck (k + 1)) / 2 ≤ (ck k - ck (k + 1)) / 2 -/ constructor <;> linarith)
  obtain ⟨a,b,a0,b0,ab,e⟩ := (Convex.mem_Icc (k2.trans k3)).1 ⟨k2,k3⟩
  --> a b : ℝ;  a0 : 0 ≤ a;  b0 : 0 ≤ b;  ab : a + b = 1;  e : a * ck (k + 1) + b * ck k = X
  have ps (n:ℕ) (h:n ≤ 80) : 0<pA i j+pB i j*ck n := by
    have : (n:ℝ) ≤ 80 := mod_cast h
    have : |ck n| ≤ 1 := by rw [abs_le,ck]; /-> ⊢ -1 ≤ 1 - 2 * (↑n / 80) ^ 2 ∧ 1 - 2 * (↑n / 80) ^ 2 ≤ 1 -/ constructor <;> nlinarith only [this,n.cast_nonneg (α:=ℝ)]
    nlinarith only [this,p.1,neg_abs_le (pB i j*ck n),abs_mul (pB i j) (ck n),abs_nonneg (pB i j)]
  have c1 := (convexOn_zpow (𝕜:=ℝ) (-1)).2 (ps (k+1) (by omega)) (ps k (by omega)) a0 b0 ab
  --> c1 : (fun x => x ^ (-1)) (a • (pA i j + pB i j * ck (k + 1)) + b • (pA i j + pB i j * ck k)) ≤ a • (fun x => x ^ (-1)) (pA i j + pB i j * ck (k + 1)) + b • (fun x => x ^ (-1)) (pA i j + pB i j * ck k)
  simp only [smul_eq_mul,zpow_neg_one,←one_div] at c1
  --> c1 : 1 / (a * (pA i j + pB i j * ck (k + 1)) + b * (pA i j + pB i j * ck k)) ≤ a * (1 / (pA i j + pB i j * ck (k + 1))) + b * (1 / (pA i j + pB i j * ck k))
  rw [show a*(pA i j+pB i j*ck (k+1))+b*(pA i j+pB i j*ck k)=pA i j+pB i j*X by linear_combination pA i j*ab+pB i j*e] at c1
  --> c1 : 1 / (pA i j + pB i j * X) ≤ a * (1 / (pA i j + pB i j * ck (k + 1))) + b * (1 / (pA i j + pB i j * ck k))
  have c2 : hw S ≤ a*hw (D+E*(1-ck (k+1)))+b*hw (D+E*(1-ck k)) := by
    simp only [hw,mul_sum,←sum_add_distrib]; refine sum_le_sum fun t u => ?_
    --> t : ℕ;  u : t ∈ range 6
    --> ⊢ hc t * rexp (-ht t * S) ≤ a * (hc t * rexp (-ht t * (D + E * (1 - ck (k + 1))))) + b * (hc t * rexp (-ht t * (D + E * (1 - ck k))))
    have := convexOn_exp.2 (Set.mem_univ (-ht t*(D+E*(1-ck (k+1))))) (Set.mem_univ (-ht t*(D+E*(1-ck k)))) a0 b0 ab
    --> this : rexp (a • (-ht t * (D + E * (1 - ck (k + 1)))) + b • (-ht t * (D + E * (1 - ck k)))) ≤ a • rexp (-ht t * (D + E * (1 - ck (k + 1)))) + b • rexp (-ht t * (D + E * (1 - ck k)))
    simp only [smul_eq_mul] at this
    --> this : rexp (a * … + b * (-ht t * (D + E * (1 - ck k)))) ≤ a * … + b * rexp (-ht t * (D + E * (1 - ck k)))
    rw [show -ht t*S=a*(-ht t*(D+E*(1-ck (k+1))))+b*(-ht t*(D+E*(1-ck k))) by rw [s,←e,eq_sub_of_add_eq ab]; /-> ⊢ -ht t * (D + E * (1 - ((1 - b) * ck (k + 1) + b * ck k))) = (1 - b) * … + b * (-ht t * (D + E * (1 - ck k))) -/ ring]
    --> ⊢ hc t * rexp (a * … + b * (-ht t * (D + E * (1 - ck k)))) ≤ a * (hc t * rexp (-ht t * (D + E * (1 - ck (k + 1))))) + …
    linarith only [mul_le_mul_of_nonneg_left this (p.2 t (mr u))]
  have h1 := mul_le_mul_of_nonneg_left h.1 b0
  --> h1 : b * (Y 0 + ∑ x ∈ range 6, |Y (x + 2)| * th k x + Y 1 * (ck k - cm k) + hw (D + E * (1 - ck k)) + 1 / (pA i j + pB i j * ck k) - T * (3 - T ^ 2 * (D + E * (1 - ck k))) / 2) ≤ b * (se i + se j)
  have h2 := mul_le_mul_of_nonneg_left h.2 a0
  --> h2 : a * (Y 0 + ∑ x ∈ range 6, |Y (x + 2)| * th k x + Y 1 * (ck (k + 1) - cm k) + hw (D + E * (1 - ck (k + 1))) + 1 / (pA i j + pB i j * ck (k + 1)) - T * (3 - T ^ 2 * (D + E * (1 - ck (k + 1)))) / 2) ≤ a * (se i + se j)
  obtain rfl := eq_sub_of_add_eq ab
  --> a0 : 0 ≤ 1 - b;  ab : 1 - b + b = 1;  e : (1 - b) * ck (k + 1) + b * ck k = X
  --> c1 : 1 / (pA i j + pB i j * X) ≤ (1 - b) * … + b * (1 / (pA i j + pB i j * ck k))
  --> c2 : hw S ≤ (1 - b) * hw (D + E * (1 - ck (k + 1))) + b * hw (D + E * (1 - ck k))
  --> h2 : (1 - b) * … ≤ (1 - b) * (se i + se j)
  subst e s; linarith only [h1,h2,c1,c2,r]
lemma shL {r:ℝ} (h:0 ≤ r) : gy (sh r) ≤ r := (ixl h _).1 (by unfold sh; /-> ⊢ 448 * min (ix r / 448) ns ≤ ix r -/ omega)
lemma shU {r:ℝ} (h:0 ≤ r) (k:sh r<ns) : r<gy (sh r+1) := by rw [←not_le,gy,←ixl h]; unfold sh at *; /-> k : min (ix r / 448) ns < ns  ⊢ ¬448 * (min (ix r / 448) ns + 1) ≤ ix r -/ omega
lemma tri (K:Fin 8 → Fin 8 → ℝ) (h:∀ i j,K i j=K j i) : ∑ i,∑ j,K i j=2*∑ i,∑ j∈Iio i,K i j+∑ i,K i i := by
  have e (i j) : K i j=(if j∈Iio i then K i j else 0)+(if i∈Iio j then K j i else 0)+if i=j then K i i else 0 := by
    simp only [mem_Iio]; have := h i j; grind
  rw [sum_congr rfl fun i _ => sum_congr rfl fun j _ => e i j]; simp only [sum_add_distrib]
  rw [sum_comm (f:=fun i j => if i∈Iio j then K j i else 0)]; simp only [sum_ite_mem]; simp [two_mul]
lemma SKb (x:Cf) : ∑ i,(sU (sh ‖x i‖)+7*se (sh ‖x i‖))-∑ k∈range 27,sm k^2/2 ≤ ∑ i,∑ j∈Iio i,SK (x i) (x j) := by
  have t := tri (fun i j => SK (x i) (x j)) fun _ _ => SKs _ _
  --> t : ∑ i, ∑ j, SK (x i) (x j) = 2 * ∑ i, ∑ j < i, SK (x i) (x j) + ∑ i, SK (x i) (x i)
  have d (y) : SK y y=∑ l∈range 8,sC l (sh ‖y‖) (sh ‖y‖) := sum_congr rfl fun l h => by simp [cs,un1,LG1 (mr h)]
  have e : ∑ i,∑ j,SK (x i) (x j)=∑ l∈range 8,∑ k∈range 27,∑ i,∑ j,sf l k (sh ‖x i‖)*sf l k (sh ‖x j‖)*LG l (cs (x i) (x j)) := by
    simp only [SK,sC,sum_mul,sum_comm (s:=(univ:Finset (Fin 8))) (t:=range _)]
  have : ∑ k∈range 27,2*(∑ i,sm k*sf 0 k (sh ‖x i‖)-sm k^2/2) ≤ ∑ i,∑ j,SK (x i) (x j) := by
    rw [e]; refine le_trans ?_ (single_le_sum (a:=0) (fun l h => sum_nonneg fun k _ => LGp (fun i => un (x i)) (fun _ => un1 _) (mr h) _) (by simp))
    --> ⊢ … ≤ ∑ i ∈ range 27, ∑ i_1, ∑ j, sf 0 i (sh ‖x i_1‖) * sf 0 i (sh ‖x j‖) * (fun i j => LG 0 (inner ℝ (un (x i)) (un (x j)))) i_1 j
    refine sum_le_sum fun k _ => ?_
    --> k : ℕ;  x✝ : k ∈ range 27  ⊢ … ≤ ∑ i, ∑ j, sf 0 k (sh ‖x i‖) * sf 0 k (sh ‖x j‖) * … i j
    simp only [←cs.eq_1,LG0,mul_one,←mul_sum,←sum_mul]; /-> ⊢ 2 * (sm k * ∑ i, sf 0 k (sh ‖x i‖) - sm k ^ 2 / 2) ≤ (∑ i, sf 0 k (sh ‖x i‖)) * ∑ i, sf 0 k (sh ‖x i‖) -/ linarith [sq_nonneg (∑ i,sf 0 k (sh ‖x i‖)-sm k)]
  rw [←mul_sum,sum_sub_distrib,sum_comm] at this
  --> this : 2 * (∑ y, ∑ x_1 ∈ range 27, sm x_1 * sf 0 x_1 (sh ‖x y‖) - ∑ x ∈ range 27, sm x ^ 2 / 2) ≤ ∑ i, ∑ j, SK (x i) (x j)
  simp only [sU,sub_add_cancel,sum_sub_distrib,d,←sum_div] at t this ⊢; /-> t : ∑ i, ∑ j, SK (x i) (x j) = 2 * ∑ i, ∑ j < i, SK (x i) (x j) + ∑ x_1, ∑ l ∈ range 8, sC l (sh ‖x x_1‖) (sh ‖x x_1‖);  this : 2 * (… - (∑ i ∈ range 27, sm i ^ 2) / 2) ≤ ∑ i, ∑ j, SK (x i) (x j)  ⊢ ∑ x_1, ∑ k ∈ range 27, sm k * sf 0 k (sh ‖x x_1‖) - (∑ i, ∑ l ∈ range 8, sC l (sh ‖x i‖) (sh ‖x i‖)) / 2 - (∑ i ∈ range 27, sm i ^ 2) / 2 ≤ ∑ i, ∑ j < i, SK (x i) (x j) -/ linarith only [t,this]
section
variable (H:Facts)
include H
lemma hwA : AntitoneOn (fun d => 1/d-hw (d^2)) (Set.Ioi 0) := by
  have D (d:ℝ) (h:0<d) : HasDerivAt (fun d => 1/d-hw (d^2)) ((2*d^3*∑ t∈range 6,hc t*ht t*exp (-ht t*d^2)-1)/d^2) d := by
    refine (((hasDerivAt_const d 1).div (hasDerivAt_id d) h.ne').sub (HasDerivAt.fun_sum fun t _ => ((hasDerivAt_pow 2 d).const_mul (-ht t)).exp.const_mul (hc t))).congr_deriv ?_
    --> ⊢ (0 * id d - 1 * 1) / id d ^ 2 - ∑ i ∈ range 6, hc i * (rexp (-ht i * d ^ 2) * (-ht i * (↑2 * d ^ (2 - 1)))) = … / d ^ 2
    simp [sum_range_succ]; field_simp; ring
  refine antitoneOn_of_deriv_nonpos (convex_Ioi _) (fun d h => (D d h).continuousAt.continuousWithinAt) (fun d h => (D d (interior_subset h)).differentiableAt.differentiableWithinAt) fun d h => ?_
  --> d : ℝ;  h : d ∈ interior (Set.Ioi 0)  ⊢ deriv (fun d => 1 / d - hw (d ^ 2)) d ≤ 0
  have h : 0<d := interior_subset h
  rw [(D d h).deriv]; refine div_nonpos_of_nonpos_of_nonneg (sub_nonpos.2 ?_) (sq_nonneg _)
  --> ⊢ 2 * d ^ 3 * ∑ t ∈ range 6, hc t * ht t * rexp (-ht t * d ^ 2) ≤ 1
  rcases lt_or_ge d 200 with l|l
  --> l : d < 200
  · have a := Nat.floor_le (a:=d*10000) (by positivity); have b := Nat.lt_floor_add_one (d*10000)
    --> a : ↑⌊d * 10000⌋₊ ≤ d * 10000;  b : d * 10000 < ↑⌊d * 10000⌋₊ + 1
    refine le_trans ?_ (H.hm_ ⌊d*10000⌋₊ (by rify; /-> ⊢ ↑⌊d * 10000⌋₊ < 2000000 -/ linarith))
    --> ⊢ … ≤ 2 * (↑(⌊d * 10000⌋₊ + 1) / 10000) ^ 3 * ∑ t ∈ range 6, hc t * ht t * rexp (-ht t * (↑⌊d * 10000⌋₊ / 10000) ^ 2)
    refine mul_le_mul (by gcongr; push_cast; linarith) (sum_le_sum fun t u => ?_) (sum_nonneg fun t u => ?_) (by positivity) <;> obtain ⟨_,_,_⟩ := H.h_ t (mr u)
    --> t : ℕ;  u : t ∈ range 6;  left✝¹ : 0 ≤ hc t;  left✝ : 0 < ht t;  right✝ : ∀ j < 3, 0 < hb t j
    --> ⊢ hc t * ht t * rexp (-ht t * d ^ 2) ≤ hc t * ht t * rexp (-ht t * (↑⌊d * 10000⌋₊ / 10000) ^ 2)
    · simp only [neg_mul]; gcongr; /-> ⊢ ↑⌊d * 10000⌋₊ / 10000 ≤ d -/ linarith
    --> t : ℕ;  u : t ∈ range 6;  left✝¹ : 0 ≤ hc t;  left✝ : 0 < ht t;  right✝ : ∀ j < 3, 0 < hb t j
    --> ⊢ 0 ≤ hc t * ht t * rexp (-ht t * d ^ 2)
    · positivity
  --> l : 200 ≤ d
  · refine le_trans ?_ ((div_le_one h).2 (le_trans H.ht_ l))
    --> ⊢ 2 * d ^ 3 * ∑ t ∈ range 6, hc t * ht t * rexp (-ht t * d ^ 2) ≤ (∑ t ∈ range 6, 4 * hc t / ht t) / d
    rw [mul_sum,sum_div]; refine sum_le_sum fun t u => ?_
    --> t : ℕ;  u : t ∈ range 6  ⊢ 2 * d ^ 3 * (hc t * ht t * rexp (-ht t * d ^ 2)) ≤ 4 * hc t / ht t / d
    obtain ⟨_,_,_⟩ := H.h_ t (mr u)
    --> left✝¹ : 0 ≤ hc t;  left✝ : 0 < ht t;  right✝ : ∀ j < 3, 0 < hb t j
    have p : 0 ≤ ht t*d^2 := by positivity
    have : (ht t*d^2)^2/2 ≤ exp (ht t*d^2) := by linarith [quadratic_le_exp_of_nonneg p]
    rw [neg_mul,exp_neg]; grw [←this]; apply le_of_eq; field_simp; /-> ⊢ 2 ^ 2 * hc t = hc t * 4 -/ ring
lemma hwL {d:ℝ} (h:0<d) : 0 ≤ 1/d-hw (d^2) := by
  have := tendsto_inv_atTop_zero.sub (tendsto_finset_sum (range 6) fun t u => (tendsto_exp_neg_atTop_nhds_zero.comp ((Filter.tendsto_pow_atTop two_ne_zero).const_mul_atTop (H.h_ t (mr u)).2.1)).const_mul (hc t))
  --> this : Filter.Tendsto (fun x => x⁻¹ - ∑ c ∈ range 6, hc c * ((fun x => rexp (-x)) ∘ fun x => ht c * x ^ 2) x) Filter.atTop (nhds (0 - ∑ c ∈ range 6, hc c * 0))
  have t : Filter.Tendsto (fun d => 1/d-hw (d^2)) .atTop (nhds 0) := by simpa [hw] using this
  exact le_of_tendsto t (Filter.eventually_atTop.2 ⟨d,fun b k => hwA H h (h.trans_le k) k⟩)
lemma pair (x y:Space) (n:x≠y) : SK x y+hw (‖x-y‖^2)+1/PP x y ≤ 1/‖x-y‖+(se (sh ‖x‖)+se (sh ‖y‖)) := by
  wlog l:sh ‖y‖ ≤ sh ‖x‖ generalizing x y
  --> this : ∀ (x y : Space), x ≠ y → sh ‖y‖ ≤ sh ‖x‖ → SK x y + hw (‖x - y‖ ^ 2) + 1 / PP x y ≤ 1 / ‖x - y‖ + (se (sh ‖x‖) + se (sh ‖y‖))
  --> l : ¬sh ‖y‖ ≤ sh ‖x‖
  · have := this y x n.symm (by omega); rw [SKs,PPs,norm_sub_rev]; /-> this : SK y x + hw (‖y - x‖ ^ 2) + 1 / PP y x ≤ 1 / ‖y - x‖ + (se (sh ‖y‖) + se (sh ‖x‖))  ⊢ SK y x + hw (‖y - x‖ ^ 2) + 1 / PP y x ≤ 1 / ‖y - x‖ + (se (sh ‖x‖) + se (sh ‖y‖)) -/ linarith
  --> l : sh ‖y‖ ≤ sh ‖x‖
  have d := norm_sub_pos_iff.2 n
  --> d : 0 < ‖x - y‖
  rcases (Nat.le_of_lt_succ (shl ‖x‖)).eq_or_lt with e|e
  --> e : sh ‖x‖ = ns
  · have a : SK x y=0 := sum_eq_zero fun l h => by rw [sC,sum_eq_zero fun k u => by rw [e,H.sf_ l (mr h) k (mr u),zero_mul],zero_mul]
    have b : ¬max (sh ‖x‖) (sh ‖y‖)<nh := by have := H.se_.1; /-> this : nh ≤ ns -/ omega
    simp only [a,PP,pA,pB,if_neg b,zero_mul]; /-> ⊢ 0 + hw (‖x - y‖ ^ 2) + 1 / (100000 + 0) ≤ 1 / ‖x - y‖ + (se (sh ‖x‖) + se (sh ‖y‖)) -/ linarith [hwL H d,H.se_.2.2 _ (shl ‖x‖),H.se_.2.2 _ (shl ‖y‖)]
  --> e : sh ‖x‖ < ns
  obtain ⟨T,⟨t,h⟩|h⟩ := pg (H.pair_ _ e (sh ‖y‖) (by omega)) (cs1 x y) rfl
  swap; /-> T : ℝ;  h : ¬(|pB (sh ‖x‖) (sh ‖y‖)| < pA (sh ‖x‖) (sh ‖y‖) ∧ ∀ t < 6, 0 ≤ hc t) -/ exact (h ⟨H.p_ _ (shl _) _ (shl _),fun t u => (H.h_ t u).1⟩).elim
  --> T : ℝ;  t : 0 ≤ T
  --> h : ∑ l ∈ range 8, sC l (sh ‖x‖) (sh ‖y‖) * LG l (cs x y) + hw ((gy (sh ‖x‖ + 1) - gy (sh ‖y‖)) ^ 2 + 2 * gy (sh ‖x‖ + 1) * gy (sh ‖y‖ + 1) * (1 - cs x y)) + 1 / (pA (sh ‖x‖) (sh ‖y‖) + pB (sh ‖x‖) (sh ‖y‖) * cs x y) ≤ T * (3 - T ^ 2 * ((gy (sh ‖x‖ + 1) - gy (sh ‖y‖)) ^ 2 + 2 * gy (sh ‖x‖ + 1) * gy (sh ‖y‖ + 1) * (1 - cs x y))) / 2 + se (sh ‖x‖) + se (sh ‖y‖)
  generalize s:(gy (sh ‖x‖+1)-gy (sh ‖y‖))^2+_=S at h
  --> S : ℝ
  --> s : (gy (sh ‖x‖ + 1) - gy (sh ‖y‖)) ^ 2 + 2 * gy (sh ‖x‖ + 1) * gy (sh ‖y‖ + 1) * (1 - cs x y) = S
  --> h : … + hw S + … ≤ T * (3 - T ^ 2 * S) / 2 + se (sh ‖x‖) + se (sh ‖y‖)
  have le : ‖x-y‖^2 ≤ S := by
    have i : inner ℝ (‖x‖•un x) (‖y‖•un y)=‖x‖*(‖y‖*cs x y) := by rw [real_inner_smul_left,real_inner_smul_right,cs]
    rw [un2,un2] at i
    --> i : inner ℝ x y = ‖x‖ * (‖y‖ * cs x y)
    have a := shL (norm_nonneg x); have b := shL (norm_nonneg y); have c := shU (norm_nonneg x) e; have f := shU (norm_nonneg y) (by omega)
    --> a : gy (sh ‖x‖) ≤ ‖x‖;  b : gy (sh ‖y‖) ≤ ‖y‖;  c : ‖x‖ < gy (sh ‖x‖ + 1);  f : ‖y‖ < gy (sh ‖y‖ + 1)
    have : gy (sh ‖y‖) ≤ gy (sh ‖x‖) := gxm.monotone (by omega)
    have : gy (sh ‖y‖+1) ≤ gy (sh ‖x‖+1) := gxm.monotone (by omega)
    have : (‖x‖-‖y‖)^2 ≤ (gy (sh ‖x‖+1)-gy (sh ‖y‖))^2 := sq_le_sq' (by linarith) (by linarith)
    linarith [norm_sub_sq_real x y,mul_le_mul_of_nonneg_right (mul_le_mul c.le f.le (norm_nonneg _) (gx0 _)) (sub_nonneg.2 (abs_le.1 (cs1 x y)).2)]
  have q := le_sqrt_of_sq_le le
  --> q : ‖x - y‖ ≤ √S
  have p := d.trans_le q
  --> p : 0 < √S
  have m := hwA H d p q
  --> m : (fun d => 1 / d - hw (d ^ 2)) √S ≤ (fun d => 1 / d - hw (d ^ 2)) ‖x - y‖
  have : T*(3-T^2*√S^2)/2 ≤ 1/√S := by rw [le_div_iff₀ p]; /-> ⊢ T * (3 - T ^ 2 * √S ^ 2) / 2 * √S ≤ 1 -/ linarith [show 0 ≤ (T*√S-1)^2*(T*√S+2) by positivity]
  simp only [sq_sqrt ((sq_nonneg _).trans le)] at m this; have ss : √S^2=S := sq_sqrt ((sq_nonneg _).trans le); (try rw [ss] at m); (try rw [ss] at this); unfold SK PP; /-> m : 1 / √S - hw S ≤ 1 / ‖x - y‖ - hw (‖x - y‖ ^ 2);  this : T * (3 - T ^ 2 * S) / 2 ≤ 1 / √S  ⊢ ∑ l ∈ range 8, sC l (sh ‖x‖) (sh ‖y‖) * LG l (cs x y) + hw (‖x - y‖ ^ 2) + 1 / (pA (sh ‖x‖) (sh ‖y‖) + pB (sh ‖x‖) (sh ‖y‖) * cs x y) ≤ … -/ linarith
lemma NCd (n m) : ‖NC n-NC m‖^2=(nz n-nz m)^2 := by rw [nsq]; /-> ⊢ (NC n - NC m).ofLp 0 ^ 2 + (NC n - NC m).ofLp 1 ^ 2 + (NC n - NC m).ofLp 2 ^ 2 = (nz n - nz m) ^ 2 -/ simp [NC]
lemma hwb (x:Cf) : ∑ i,(UH 0 ‖x i-NC 0‖+UH 1 ‖x i-NC 1‖)-∑ t∈range 6,hC t ≤ ∑ i,∑ j∈Iio i,hw (‖x i-x j‖^2) := by
  simp only [UH,hw]; simp only [←sum_add_distrib (s:=range 6)]
  --> ⊢ ∑ x_1, ∑ x_2 ∈ range 6, (∑ j ∈ range 3, hu x_2 0 j * rexp (-he x_2 j * ‖x x_1 - NC 0‖ ^ 2) + ∑ j ∈ range 3, hu x_2 1 j * rexp (-he x_2 j * ‖x x_1 - NC 1‖ ^ 2)) - ∑ t ∈ range 6, hC t ≤ ∑ i, ∑ j < i, ∑ t ∈ range 6, hc t * rexp (-ht t * ‖x i - x j‖ ^ 2)
  simp only [sum_comm (γ:=Fin 8) (t:=range 6)]; rw [←sum_sub_distrib]; refine sum_le_sum fun t u => ?_
  --> t : ℕ;  u : t ∈ range 6
  --> ⊢ ∑ x_1, (∑ j ∈ range 3, hu t 0 j * rexp (-he t j * ‖x x_1 - NC 0‖ ^ 2) + ∑ j ∈ range 3, hu t 1 j * rexp (-he t j * ‖x x_1 - NC 1‖ ^ 2)) - hC t ≤ ∑ x_1, ∑ x_2 < x_1, hc t * rexp (-ht t * ‖x x_1 - x x_2‖ ^ 2)
  obtain ⟨c,p,b⟩ := H.h_ t (mr u)
  --> c : 0 ≤ hc t;  p : 0 < ht t;  b : ∀ j < 3, 0 < hb t j
  let s := range 2×ˢrange 3
  have b (k) (h:k∈s) := b k.2 (mr (mem_product.1 h).2)
  --> b : ∀ k ∈ s, 0 < hb t k.2
  have p2 : 0<2*ht t := by positivity
  have A := HI.bil univ univ (fun _ => 1) (fun _ => 1) fun i _ j _ => ovI (add_pos p2 p2) (x i) (x j)
  --> A : HI volume (fun x_1 => (∑ i, 1 * gs (2 * ht t) (x i) x_1) * ∑ j, 1 * gs (2 * ht t) (x j) x_1) (∑ i, ∑ j, 1 * 1 * ov (2 * ht t) (2 * ht t) (‖x i - x j‖ ^ 2))
  have B := HI.bil univ s (fun _ => 1) (fun k => hs t k.1 k.2) fun i _ k h => ovI (add_pos p2 (b k h)) (x i) (NC k.1)
  --> B : HI volume (fun x_1 => (∑ i, 1 * gs (2 * ht t) (x i) x_1) * ∑ j ∈ s, hs t j.1 j.2 * gs (hb t j.2) (NC j.1) x_1) (∑ i, ∑ j ∈ s, 1 * hs t j.1 j.2 * ov (2 * ht t) (hb t j.2) (‖x i - NC j.1‖ ^ 2))
  have C := HI.bil s s (fun k => hs t k.1 k.2) (fun k => hs t k.1 k.2) fun i g k h => ovI (add_pos (b i g) (b k h)) (NC i.1) (NC k.1)
  --> C : HI volume (fun x => (∑ i ∈ s, hs t i.1 i.2 * gs (hb t i.2) (NC i.1) x) * ∑ j ∈ s, hs t j.1 j.2 * gs (hb t j.2) (NC j.1) x) (∑ i ∈ s, ∑ j ∈ s, hs t i.1 i.2 * hs t j.1 j.2 * ov (hb t i.2) (hb t j.2) (‖NC i.1 - NC j.1‖ ^ 2))
  have P := (B.mul 2).le (A.add C) fun y => (fun a b:ℝ => (by nlinarith only [sq_nonneg (a-b)]:2*(a*b) ≤ a*a+b*b)) _ _
  --> P : 2 * ∑ i, ∑ j ∈ s, 1 * hs t j.1 j.2 * ov (2 * ht t) (hb t j.2) (‖x i - NC j.1‖ ^ 2) ≤ ∑ i, ∑ j, 1 * 1 * ov (2 * ht t) (2 * ht t) (‖x i - x j‖ ^ 2) + ∑ i ∈ s, ∑ j ∈ s, hs t i.1 i.2 * hs t j.1 j.2 * ov (hb t i.2) (hb t j.2) (‖NC i.1 - NC j.1‖ ^ 2)
  have P := mul_le_mul_of_nonneg_left P (show 0 ≤ hk t by unfold hk ov; /-> ⊢ 0 ≤ hc t / (√(π / (2 * ht t + 2 * ht t)) ^ 3 * rexp (-(2 * ht t * (2 * ht t) / (2 * ht t + 2 * ht t)) * 0)) -/ positivity)
  --> P : hk t * (2 * …) ≤ hk t * (… + …)
  simp only [s,sum_product,one_mul,NCd H] at P
  --> P : hk t * (2 * ∑ x_1, ∑ x_2 ∈ range 2, ∑ x_3 ∈ range 3, hs t x_2 x_3 * ov (2 * ht t) (hb t x_3) (‖x x_1 - NC x_2‖ ^ 2)) ≤ hk t * (∑ x_1, ∑ x_2, ov (2 * ht t) (2 * ht t) (‖x x_1 - x x_2‖ ^ 2) + ∑ x ∈ range 2, ∑ x_1 ∈ range 3, ∑ x_2 ∈ range 2, ∑ x_3 ∈ range 3, hs t x x_1 * hs t x_2 x_3 * ov (hb t x_1) (hb t x_3) ((nz x - nz x_2) ^ 2))
  have e : hk t*∑ i,∑ j,ov (2*ht t) (2*ht t) (‖x i-x j‖^2)=∑ i,∑ j,hc t*exp (-ht t*‖x i-x j‖^2) := by
    simp only [mul_sum]; sc; simp only [hk,ov,mul_zero,exp_zero]; rw [show 2*ht t*(2*ht t)/(2*ht t+2*ht t)=ht t by field_simp; ring]; /-> x✝³ : Fin 8;  x✝² : x✝³ ∈ univ;  x✝¹ : Fin 8;  x✝ : x✝¹ ∈ univ  ⊢ hc t / (√(π / (2 * ht t + 2 * ht t)) ^ 3 * 1) * (√(π / (2 * ht t + 2 * ht t)) ^ 3 * rexp (-ht t * ‖x x✝³ - x x✝¹‖ ^ 2)) = hc t * rexp (-ht t * ‖x x✝³ - x x✝¹‖ ^ 2) -/ field_simp
  rw [tri (fun i j => hc t*exp (-ht t*‖x i-x j‖^2)) fun i j => by rw [norm_sub_rev]] at e
  --> e : … = 2 * ∑ i, ∑ j < i, … + ∑ i, hc t * rexp (-ht t * ‖x i - x i‖ ^ 2)
  have d : ∑ i,hc t*exp (-ht t*‖x i-x i‖^2)=8*hc t := by simp
  have f : hk t*∑ i,∑ n∈range 2,∑ j∈range 3,hs t n j*ov (2*ht t) (hb t j) (‖x i-NC n‖^2)=∑ i,(∑ j∈range 3,hu t 0 j*exp (-he t j*‖x i-NC 0‖^2)+∑ j∈range 3,hu t 1 j*exp (-he t j*‖x i-NC 1‖^2)) := by
    rw [mul_sum]; sc; simp only [sum_range_succ,sum_range_zero,hu,he,ov]; /-> x✝¹ : Fin 8;  x✝ : x✝¹ ∈ univ  ⊢ (long) -/ ring
  unfold hC; /-> ⊢ … - (4 * hc t + hk t / 2 * ∑ n ∈ range 2, ∑ j ∈ range 3, ∑ m ∈ range 2, ∑ k ∈ range 3, hs t n j * hs t m k * ov (hb t j) (hb t k) ((nz n - nz m) ^ 2)) ≤ … -/ linarith only [P,e,d,f]
lemma potL (x:Cf) (h:∀ i j,j≠i → x i≠x j) : ∑ i,V1 (x i)+∑ i,∑ j∈Iio i,1/PP (x i-NC 0) (x j-NC 0)+(14/2.874-∑ t∈range 6,hC t-∑ k∈range 27,sm k^2/2) ≤ states.potential x := by
  have a := sum_le_sum (s:=univ) fun i _ => sum_le_sum (s:=Iio i) fun j k => pair H (x i-NC 0) (x j-NC 0) (by simpa using h i j (mem_Iio.1 k).ne)
  --> a : ∑ i, ∑ i_1 < i, (SK (x i - NC 0) (x i_1 - NC 0) + hw (‖x i - NC 0 - (x i_1 - NC 0)‖ ^ 2) + 1 / PP (x i - NC 0) (x i_1 - NC 0)) ≤ ∑ i, ∑ i_1 < i, (1 / ‖x i - NC 0 - (x i_1 - NC 0)‖ + (se (sh ‖x i - NC 0‖) + se (sh ‖x i_1 - NC 0‖)))
  have b := hwb H x
  --> b : ∑ i, (UH 0 ‖x i - NC 0‖ + UH 1 ‖x i - NC 1‖) - ∑ t ∈ range 6, hC t ≤ ∑ i, ∑ j < i, hw (‖x i - x j‖ ^ 2)
  have c := SKb fun i => x i-NC 0
  --> c : ∑ i, (sU (sh ‖x i - NC 0‖) + 7 * se (sh ‖x i - NC 0‖)) - ∑ k ∈ range 27, sm k ^ 2 / 2 ≤ ∑ i, ∑ j < i, SK (x i - NC 0) (x j - NC 0)
  have d := tri (fun i j => se (sh ‖x i-NC 0‖)+se (sh ‖x j-NC 0‖)) fun _ _ => add_comm _ _
  --> d : ∑ i, ∑ j, (se (sh ‖x i - NC 0‖) + se (sh ‖x j - NC 0‖)) = 2 * ∑ i, ∑ j < i, (se (sh ‖x i - NC 0‖) + se (sh ‖x j - NC 0‖)) + ∑ i, (se (sh ‖x i - NC 0‖) + se (sh ‖x i - NC 0‖))
  simp only [potE,V1,sum_add_distrib,sum_sub_distrib,sub_sub_sub_cancel_right,Fin.sum_const,nsmul_eq_mul,←mul_sum,Nat.cast_ofNat] at a b c d ⊢
  --> a : ∑ x_1, ∑ x_2 < x_1, SK (x x_1 - NC 0) (x x_2 - NC 0) + ∑ x_1, ∑ x_2 < x_1, hw (‖x x_1 - x x_2‖ ^ 2) + ∑ x_1, ∑ x_2 < x_1, 1 / PP (x x_1 - NC 0) (x x_2 - NC 0) ≤ ∑ x_1, ∑ x_2 < x_1, 1 / ‖x x_1 - x x_2‖ + (∑ x_1, ∑ x_2 < x_1, se (sh ‖x x_1 - NC 0‖) + ∑ x_1, ∑ x_2 < x_1, se (sh ‖x x_2 - NC 0‖))
  --> b : ∑ x_1, UH 0 ‖x x_1 - NC 0‖ + ∑ x_1, UH 1 ‖x x_1 - NC 1‖ - ∑ t ∈ range 6, hC t ≤ ∑ i, ∑ j < i, hw (‖x i - x j‖ ^ 2)
  --> c : ∑ x_1, sU (sh ‖x x_1 - NC 0‖) + 7 * ∑ i, se (sh ‖x i - NC 0‖) - ∑ k ∈ range 27, sm k ^ 2 / 2 ≤ …
  --> d : 8 * ∑ x_1, se (sh ‖x x_1 - NC 0‖) + 8 * ∑ x_1, se (sh ‖x x_1 - NC 0‖) = 2 * (∑ x_1, ∑ x_2 < x_1, se (sh ‖x x_1 - NC 0‖) + ∑ x_1, ∑ x_2 < x_1, se (sh ‖x x_2 - NC 0‖)) + (∑ x_1, se (sh ‖x x_1 - NC 0‖) + ∑ x_1, se (sh ‖x x_1 - NC 0‖))
  --> ⊢ ∑ x_1, sU (sh ‖x x_1 - NC 0‖) + ∑ x_1, UH 0 ‖x x_1 - NC 0‖ + ∑ x_1, UH 1 ‖x x_1 - NC 1‖ - (∑ x_1, 7 / ‖x x_1 - NC 0‖ + ∑ x_1, 2 / ‖x x_1 - NC 1‖) + … + … ≤ ∑ x_1, ∑ j < x_1, 1 / ‖x x_1 - x j‖ - (∑ x_1, 7 / ‖x x_1 - NC 0‖ + ∑ x_1, 2 / ‖x x_1 - NC 1‖) + 14 / 2.874
  linarith
lemma PP0 (x y) : pA (sh ‖x‖) (sh ‖y‖)-|pB (sh ‖x‖) (sh ‖y‖)| ≤ PP x y := by
  unfold PP; generalize pB _ _=b; /-> b : ℝ  ⊢ pA (sh ‖x‖) (sh ‖y‖) - |b| ≤ pA (sh ‖x‖) (sh ‖y‖) + b * cs x y -/ nlinarith [cs1 x y,neg_abs_le (b*cs x y),abs_mul b (cs x y),abs_nonneg b]
lemma PPp (x y) : 0<PP x y := (sub_pos.2 (H.p_ _ (shl _) _ (shl _))).trans_le (PP0 H x y)
lemma gmb (u:ℕ → ℝ) (p:∀ a<ns+1,0 ≤ u a) : ∫ x:Space,u (sh ‖x‖)*gg ‖x‖^2 ≤ ∑ a∈range (ns+1),u a*gm a := by
  have B (n) : HI volume (fun x:Space => if ix ‖x‖<n then 1 else 0) (gx n^3*(π*4/3)) := by
    refine (((integrableOn_const (C:=(1:ℝ)) (measure_ball_lt_top (μ:=volume) (x:=(0:Space)) (r:=gx n)).ne).integrable_indicator measurableSet_ball).hi).cg (fun x => ?_) ?_
    --> x : Space  ⊢ (Metric.ball 0 (gx n)).indicator (fun x => 1) x = if ix ‖x‖ < n then 1 else 0
    · simp only [Set.indicator,mem_ball_zero_iff,←not_le,ixl (norm_nonneg x)]
    --> ⊢ ∫ (x : Space), (Metric.ball 0 (gx n)).indicator (fun x => 1) x = gx n ^ 3 * (π * 4 / 3)
    · rw [integral_indicator_const _ measurableSet_ball,Measure.real,EuclideanSpace.volume_ball_fin_three,ENNReal.toReal_mul,ENNReal.toReal_pow,ENNReal.toReal_ofReal (gx0 _),ENNReal.toReal_ofReal (by positivity)]; /-> ⊢ (gx n ^ 3 * (π * 4 / 3)) • 1 = gx n ^ 3 * (π * 4 / 3) -/ simp
  have C (n) : HI volume (fun x:Space => if ix ‖x‖=n then gg (gx n)^2 else 0) (gg (gx n)^2*(gx (n+1)^3-gx n^3)*(π*4/3)) := (((B (n+1)).sub (B n)).mul (gg (gx n)^2)).cg (fun x => by split_ifs <;> first | omega | simp) (by ring)
  have I := (HI.sum (range ns) fun a _ => (HI.sum (range 448) fun k _ => C (448*a+k)).mul (u a)).add (((ovI (a:=1) (b:=1) (by norm_num) 0 0).mul ((∑ k∈range 7,gc k*exp (-(ga k-1)*gy ns^2))^2)).mul (u ns))
  refine (integral_mono_of_nonneg (.of_forall fun x => mul_nonneg (p _ (shl _)) (sq_nonneg _)) I.1 (.of_forall fun x => ?_)).trans_eq (I.2.trans ?_)
  swap
  --> ⊢ ∑ i ∈ range ns, u i * ∑ i_1 ∈ range 448, gg (gx (448 * i + i_1)) ^ 2 * (gx (448 * i + i_1 + 1) ^ 3 - gx (448 * i + i_1) ^ 3) * (π * 4 / 3) + u ns * ((∑ k ∈ range 7, gc k * rexp (-(ga k - 1) * gy ns ^ 2)) ^ 2 * ov 1 1 (‖0 - 0‖ ^ 2)) = ∑ a ∈ range (ns + 1), u a * gm a
  · rw [sum_range_succ _ ns]; congr 1
    --> ⊢ … = ∑ x ∈ range ns, u x * gm x
    · exact sum_congr rfl fun a h => by rw [gm,if_pos (mr h)]
    --> ⊢ u ns * ((∑ k ∈ range 7, gc k * rexp (-(ga k - 1) * gy ns ^ 2)) ^ 2 * ov 1 1 (‖0 - 0‖ ^ 2)) = u ns * gm ns
    · simp [gm]
  --> x : Space
  --> ⊢ (fun x => u (sh ‖x‖) * gg ‖x‖ ^ 2) x ≤ (fun x => (∑ i ∈ range ns, u i * ∑ i_1 ∈ range 448, if ix ‖x‖ = 448 * i + i_1 then gg (gx (448 * i + i_1)) ^ 2 else 0) + u ns * ((∑ k ∈ range 7, gc k * rexp (-(ga k - 1) * gy ns ^ 2)) ^ 2 * (gs 1 0 x * gs 1 0 x))) x
  clear I; dsimp only
  --> ⊢ u (sh ‖x‖) * gg ‖x‖ ^ 2 ≤ …
  have g0 : 0 ≤ gg ‖x‖ := sum_nonneg fun k h => mul_nonneg (H.g_ k (mr h)).1 (exp_pos _).le
  have N (a) (h:a∈range ns) : 0 ≤ u a*∑ k∈range 448,if ix ‖x‖=448*a+k then gg (gx (448*a+k))^2 else 0 := mul_nonneg (p a (by have := mr h; omega)) (by positivity)
  have pn := p ns (by omega)
  --> pn : 0 ≤ u ns
  rcases (Nat.le_of_lt_succ (shl ‖x‖)).eq_or_lt with e|e
  --> e : sh ‖x‖ = ns
  · refine le_add_of_nonneg_of_le (sum_nonneg N) ?_
    --> ⊢ u (sh ‖x‖) * gg ‖x‖ ^ 2 ≤ …
    have l : gy (sh ‖x‖)^2 ≤ ‖x‖^2 := pow_le_pow_left₀ (gx0 _) (shL (norm_nonneg x)) 2
    rw [e] at l ⊢; rw [←sq,←mul_pow]; gcongr; rw [sum_mul]; refine sum_le_sum fun k h => ?_
    --> l : gy ns ^ 2 ≤ ‖x‖ ^ 2;  k : ℕ;  h : k ∈ range 7
    --> ⊢ gc k * rexp (-ga k * ‖x‖ ^ 2) ≤ gc k * rexp (-(ga k - 1) * gy ns ^ 2) * gs 1 0 x
    obtain ⟨a,b⟩ := H.g_ k (mr h)
    --> a : 0 ≤ gc k;  b : 1 ≤ ga k
    rw [mul_assoc,gs,←exp_add,sub_zero]; gcongr; /-> ⊢ -ga k * ‖x‖ ^ 2 ≤ -(ga k - 1) * gy ns ^ 2 + -1 * ‖x‖ ^ 2 -/ nlinarith only [l,b]
  --> e : sh ‖x‖ < ns
  · refine le_add_of_le_of_nonneg (le_trans (mul_le_mul_of_nonneg_left ?_ (p _ (shl _))) (single_le_sum N (mem_range.2 e))) (by unfold gs; /-> ⊢ 0 ≤ u ns * (… * (rexp (-1 * ‖x - 0‖ ^ 2) * rexp (-1 * ‖x - 0‖ ^ 2))) -/ positivity)
    --> ⊢ gg ‖x‖ ^ 2 ≤ ∑ k ∈ range 448, if ix ‖x‖ = 448 * sh ‖x‖ + k then gg (gx (448 * sh ‖x‖ + k)) ^ 2 else 0
    refine le_trans ?_ (single_le_sum (a:=ix ‖x‖%448) (fun _ _ => by positivity) (mem_range.2 (by omega)))
    --> ⊢ gg ‖x‖ ^ 2 ≤ if ix ‖x‖ = 448 * sh ‖x‖ + ix ‖x‖ % 448 then gg (gx (448 * sh ‖x‖ + ix ‖x‖ % 448)) ^ 2 else 0
    rw [show 448*sh ‖x‖+ix ‖x‖%448=ix ‖x‖ by unfold sh at *; omega,if_pos rfl]; gcongr; refine sum_le_sum fun k h => ?_
    --> k : ℕ;  h : k ∈ range 7  ⊢ gc k * rexp (-ga k * ‖x‖ ^ 2) ≤ gc k * rexp (-ga k * gx (ix ‖x‖) ^ 2)
    obtain ⟨a,b⟩ := H.g_ k (mr h)
    --> a : 0 ≤ gc k;  b : 1 ≤ ga k
    have := gx0 (ix ‖x‖); have := (ixl (norm_nonneg x) _).1 le_rfl
    --> this✝ : 0 ≤ gx (ix ‖x‖);  this : gx (ix ‖x‖) ≤ ‖x‖
    simp only [neg_mul]; /-> ⊢ gc k * rexp (-(ga k * ‖x‖ ^ 2)) ≤ gc k * rexp (-(ga k * gx (ix ‖x‖) ^ 2)) -/ gcongr
end
end
section
set_option maxHeartbeats 1000000
noncomputable section
open MeasureTheory Real Finset Function Numerics
def Pr (g:Space → ℝ) (i:Fin 8) (F:Cf → ℝ) (x:Cf) := g (x i)*∫ y,g y*F (update x i y)
def Qr (g i) (F:Cf → ℝ) (x:Cf) := F x-Pr g i F x
def NN (F:Cf → ℝ) := ∫ x,F x^2
lemma NN0 (F) : 0 ≤ NN F := integral_nonneg fun _ => sq_nonneg _
lemma HI.fz {F:Cf → ℝ} {a} (h:HI volume F a) (i) : HI volume (fun z => ∫ y,F (update (ins i (0,z)) i y)) a := by
  have : HI volume (fun z => ∫ y,F (ins i (y,z))) a := ⟨((insM i).integrable_comp_of_integrable h.1).integral_prod_right,(fub i h.1).symm.trans h.2⟩
  simpa using this
lemma Pru (g i F x y) : Pr g i F (update x i y)=g y*∫ y,g y*F (update x i y) := by simp [Pr]
section
variable {g:Space → ℝ} {F G:Cf → ℝ} (n:Nice g)
include n
lemma PrN (f:Nice F) (i) : Nice (Pr g i F) := by
  obtain ⟨B,b⟩ := f.bd; obtain ⟨C,c⟩ := f.2; obtain ⟨D,d⟩ := n.2
  --> B : ℝ;  b : ∀ (x : Cf), |F x| ≤ B;  C : ℝ;  c : ∀ (x : Cf), |F x| ≤ C * Wt.w x;  D : ℝ
  --> d : ∀ (x : Space), |g x| ≤ D * Wt.w x
  have := f.1; have := n.1
  --> this✝ : Continuous F;  this : Continuous g
  refine ⟨.mul (by fun_prop) (continuous_of_dominated (bound:=fun y => |g y| *B) (fun x => (n.mul (f.sl x i)).int.1) (fun x => .of_forall fun y => by rw [norm_mul]; exact mul_le_mul_of_nonneg_left (b _) (abs_nonneg _)) (n.int.abs.mul_const B) (.of_forall fun y => by fun_prop)),D*((∫ y,|g y|)*|C|),fun x => ?_⟩
  --> x : Cf  ⊢ |Pr g i F x| ≤ D * ((∫ (y : Space), |g y|) * |C|) * Wt.w x
  have w := wup x i (x i); rw [update_eq_self] at w
  --> w : Wt.w x = Wt.w (x i) * ∏ k ∈ univ \ {i}, Wt.w (x k)
  have p : 0<∏ k∈univ\{i},Wt.w (x k) := prod_pos fun _ _ => Wt.p _
  have l := norm_integral_le_of_norm_le (f:=fun y => g y*F (update x i y)) (n.int.abs.mul_const (|C| *∏ k∈univ\{i},Wt.w (x k))) (.of_forall fun y => by
    --> y : Space  ⊢ ‖g y * F (update x i y)‖ ≤ |g y| * (|C| * ∏ k ∈ univ \ {i}, Wt.w (x k))
    rw [norm_mul]; refine mul_le_mul_of_nonneg_left ((c _).trans (mul_le_mul (le_abs_self _) ?_ (Wt.p _).le (abs_nonneg _))) (abs_nonneg _)
    --> ⊢ Wt.w (update x i y) ≤ ∏ k ∈ univ \ {i}, Wt.w (x k)
    rw [wup]; /-> ⊢ Wt.w y * ∏ k ∈ univ \ {i}, Wt.w (x k) ≤ ∏ k ∈ univ \ {i}, Wt.w (x k) -/ exact mul_le_of_le_one_left p.le (Wt.l _))
  --> l : ‖∫ (x_1 : Space), g x_1 * F (update x i x_1)‖ ≤ ∫ (x_1 : Space), |g x_1| * (|C| * ∏ k ∈ univ \ {i}, Wt.w (x k))
  rw [Pr,abs_mul]; refine (mul_le_mul (d _) l (abs_nonneg _) ((abs_nonneg _).trans (d _))).trans_eq ?_
  --> ⊢ D * Wt.w (x i) * ∫ (x_1 : Space), |g x_1| * (|C| * ∏ k ∈ univ \ {i}, Wt.w (x k)) = …
  rw [integral_mul_const,w]; /-> ⊢ D * Wt.w (x i) * ((∫ (a : Space), |g a|) * …) = D * ((∫ (y : Space), |g y|) * |C|) * (Wt.w (x i) * ∏ k ∈ univ \ {i}, Wt.w (x k)) -/ ring
lemma PrI (f:Nice F) (k:Nice G) (i) : HI volume (fun z => (∫ y,g y*G (update (ins i (0,z)) i y))*∫ y,g y*F (update (ins i (0,z)) i y)) (∫ x,G x*Pr g i F x) :=
  ((k.mul (PrN n f i)).int.hi.fz i).cg (fun z => by simp only [Pru,←mul_assoc,integral_mul_const,mul_comm (G _)]; simp only [mul_right_comm _ (integral _ _),integral_mul_const]) rfl
lemma PrS (f:Nice F) (k:Nice G) (i) : ∫ x,G x*Pr g i F x=∫ x,Pr g i G x*F x := by
  simp only [mul_comm (Pr g i G _)]; rw [←(PrI n f k i).2,←(PrI n k f i).2]; congr 1; funext z; /-> z : Fin 7 → Space  ⊢ (∫ (y : Space), g y * G (update ((ins i) (0, z)) i y)) * ∫ (y : Space), g y * F (update ((ins i) (0, z)) i y) = (∫ (y : Space), g y * F (update ((ins i) (0, z)) i y)) * ∫ (y : Space), g y * G (update ((ins i) (0, z)) i y) -/ ring
lemma Pr2 {i j} (h:i≠j) (x) : Pr g i (Pr g j F) x=g (x i)*g (x j)*∫ y,∫ z,g y*g z*F (update (update x i y) j z) := by
  simp only [Pr,update_of_ne h.symm,mul_assoc,integral_const_mul]; congr 1; rw [←integral_const_mul]; congr 1; funext y; /-> y : Space  ⊢ g y * (g (x j) * ∫ (y_1 : Space), g y_1 * F (update (update x i y) j y_1)) = g (x j) * (g y * ∫ (a : Space), g a * F (update (update x i y) j a)) -/ ring
lemma PrC (f:Nice F) (i j) : Pr g i (Pr g j F)=Pr g j (Pr g i F) := by
  by_cases h:i=j; /-> h : i = j -/ rw [h]
  --> h : ¬i = j
  funext x; rw [Pr2 n h,Pr2 n (Ne.symm h),integral_integral_swap]
  --> x : Cf
  --> ⊢ g (x i) * g (x j) * ∫ (y : Space) (x_1 : Space), g x_1 * g y * F (update (update x i x_1) j y) = g (x j) * g (x i) * ∫ (y : Space) (z : Space), g y * g z * F (update (update x j y) i z)
  · simp only [update_comm h,mul_comm]
  --> x : Cf
  --> ⊢ Integrable (uncurry fun y z => g y * g z * F (update (update x i y) j z)) (volume.prod volume)
  have := f.1; obtain ⟨B,b⟩ := f.bd
  --> this : Continuous F;  B : ℝ;  b : ∀ (x : Cf), |F x| ≤ B
  exact (n.int.mul_prod n.int).mul_bdd (c:=B) (Continuous.aestronglyMeasurable (by fun_prop)) (.of_forall fun _ => b _)
lemma PrQ (f:Nice F) (i j) : Pr g i (Qr g j F)=Qr g j (Pr g i F) := by
  funext x; rw [Qr,PrC n f,Pr]; simp only [Qr,mul_sub]
  --> x : Cf
  --> ⊢ g (x i) * ∫ (y : Space), g y * F (update x i y) - g y * Pr g j F (update x i y) = Pr g i F x - Pr g i (Pr g j F) x
  rw [integral_sub (n.mul (f.sl x i)).int (n.mul ((PrN n f j).sl x i)).int,mul_sub]; /-> ⊢ (g (x i) * ∫ (a : Space), g a * F (update x i a)) - g (x i) * ∫ (a : Space), g a * Pr g j F (update x i a) = Pr g i F x - Pr g i (Pr g j F) x -/ rfl
lemma Pr0 (f:Nice F) {i j} (h:i≠j) (a:∀ x,F (x∘Equiv.swap i j)= -F x) (x) : Pr g i (Pr g j F) x=0 := by
  have c := congrFun (PrC n f i j) x
  --> c : Pr g i (Pr g j F) x = Pr g j (Pr g i F) x
  have e (y z) : F (update (update x j y) i z)= -F (update (update x i y) j z) := by
    rw [←a]; congr 1; funext k; simp only [comp,update_apply,Equiv.swap_apply_def]; /-> k : Fin 8  ⊢ (if k = i then z else if k = j then y else x k) = if (if k = i then j else if k = j then i else k) = j then z else if (if k = i then j else if k = j then i else k) = i then y else x (if k = i then j else if k = j then i else k) -/ grind
  rw [Pr2 n h.symm] at c; simp only [e,mul_neg,integral_neg] at c; /-> c : Pr g i (Pr g j F) x = -(g (x j) * g (x i) * ∫ (a : Space) (a_1 : Space), g a * g a_1 * F (update (update x i a) j a_1)) -/ linarith [Pr2 (F:=F) n h x]
lemma nrm (p:0<∫ x,g x*g x) : ∃ c:ℝ,c^2*(∫ x,g x*g x)=1 ∧ ∫ x,(c*g x)^2=1 ∧ ∀ i,∫ x,F x*Pr g i F x=(∫ x,g x*g x)*∫ x,F x*Pr (fun x => c*g x) i F x := by
  obtain ⟨c,h⟩ : ∃ c:ℝ,c^2*(∫ x,g x*g x)=1 := ⟨√(∫ x,g x*g x)⁻¹,by rw [sq_sqrt (inv_pos.2 p).le,inv_mul_cancel₀ p.ne']⟩
  refine ⟨c,h,by simp only [mul_pow,integral_const_mul,sq (g _),h],fun i => ?_⟩
  --> i : Fin 8
  rw [←integral_const_mul]; congr 1; funext x; simp only [Pr,mul_assoc,integral_const_mul]; /-> x : Cf  ⊢ F x * (g (x i) * ∫ (y : Space), g y * F (update x i y)) = (∫ (x : Space), g x * g x) * (F x * (c * (g (x i) * (c * ∫ (a : Space), g a * F (update x i a))))) -/ linear_combination -(F x*g (x i)*∫ y,g y*F (update x i y))*h
variable (o:∫ x,g x^2=1)
include o
lemma PrP (i) : Pr g i (Pr g i F)=Pr g i F := by
  funext x; rw [Pr]; simp only [Pru,←mul_assoc,←sq,integral_mul_const,o,one_mul,mul_one]; /-> x : Cf  ⊢ g (x i) * ∫ (y : Space), g y * F (update x i y) = Pr g i F x -/ rfl
lemma PrE (f:Nice F) (i) : ∫ x,F x*Pr g i F x=NN (Pr g i F) := by
  simpa only [PrP n o,NN,sq] using PrS n (PrN n f i) f i
lemma pyt (f:Nice F) (i) : NN (Qr g i F)=NN F-NN (Pr g i F) :=
  (((f.sq.int.hi.add (PrN n f i).sq.int.hi).sub ((f.mul (PrN n f i)).int.hi.mul 2)).cg (fun x => by rw [Qr]; ring) (by rw [PrE n o f]; unfold NN; ring)).2
lemma hub (s:Finset (Fin 8)) (f:Nice F) : ∑ i∈s,NN (Pr g i F) ≤ NN F+∑ i∈s,∑ j∈s,if j < i then NN (Pr g i (Pr g j F)) else 0 := by
  induction s using Finset.induction_on_max generalizing F with
  --> ⊢ ∑ i ∈ ∅, NN (Pr g i F) ≤ NN F + ∑ i ∈ ∅, ∑ j ∈ ∅, if j < i then NN (Pr g i (Pr g j F)) else 0
  | empty => simpa using NN0 F
  | insert k s l ih =>
    --> k : Fin 8;  l : ∀ x ∈ s, x < k
    --> ih : ∀ {F : Cf → ℝ}, Nice F → ∑ i ∈ s, NN (Pr g i F) ≤ NN F + ∑ i ∈ s, ∑ j ∈ s, if j < i then NN (Pr g i (Pr g j F)) else 0
    --> ⊢ ∑ i ∈ insert k s, NN (Pr g i F) ≤ NN F + ∑ i ∈ insert k s, ∑ j ∈ insert k s, …
    have m : k∉s := fun h => (l k h).false
    have a := ih (F:=Qr g k F) (f.sub (PrN n f k))
    --> a : ∑ i ∈ s, NN (Pr g i (Qr g k F)) ≤ NN (Qr g k F) + ∑ i ∈ s, ∑ j ∈ s, if j < i then NN (Pr g i (Pr g j (Qr g k F))) else 0
    simp only [PrQ n f,PrQ n (PrN n f _),pyt n o f,pyt n o (PrN n f _),sum_sub_distrib] at a
    --> a : ∑ x ∈ s, NN (Pr g x F) - ∑ x ∈ s, NN (Pr g k (Pr g x F)) ≤ NN F - NN (Pr g k F) + ∑ x ∈ s, ∑ x_1 ∈ s, if x_1 < x then NN (Qr g k (Pr g x (Pr g x_1 F))) else 0
    have b : (∑ i∈s,∑ j∈s,if j < i then NN (Qr g k (Pr g i (Pr g j F))) else 0) ≤ ∑ i∈s,∑ j∈insert k s,if j < i then NN (Pr g i (Pr g j F)) else 0 := sum_le_sum fun i h => by
      --> i : Fin 8;  h : i ∈ s  ⊢ (∑ j ∈ s, if j < i then NN (Qr g k (Pr g i (Pr g j F))) else 0) ≤ …
      rw [sum_insert m,if_neg (l i h).not_gt,zero_add]; refine sum_le_sum fun j _ => ?_
      --> j : Fin 8;  x✝ : j ∈ s
      --> ⊢ (if j < i then NN (Qr g k (Pr g i (Pr g j F))) else 0) ≤ if j < i then NN (Pr g i (Pr g j F)) else 0
      rw [pyt n o (PrN n (PrN n f _) _)]; /-> ⊢ (if j < i then NN (Pr g i (Pr g j F)) - NN (Pr g k (Pr g i (Pr g j F))) else 0) ≤ … -/ split_ifs <;> simp [NN0]
    rw [sum_insert m,sum_insert m,sum_insert m,if_neg (lt_irrefl _),sum_ite_of_true l]; /-> ⊢ NN (Pr g k F) + ∑ x ∈ s, NN (Pr g x F) ≤ NN F + (0 + ∑ x ∈ s, NN (Pr g k (Pr g x F)) + ∑ x ∈ s, ∑ j ∈ insert k s, if j < x then NN (Pr g x (Pr g j F)) else 0) -/ linarith
lemma avg (f:Nice F) (i) {W U:Cf → ℝ} (w:Pot W) (u:Pot U) (e:∀ x y,U (update x i y)=U x) (s:∀ x,Pot fun y => W (update x i y)) (l:∀ x,∫ y,W (update x i y)*g y^2 ≤ U x) : ∫ x,W x*Pr g i F x^2 ≤ ∫ x,U x*Pr g i F x^2 := by
  refine ((w.int (PrN n f i).sq).hi.fz i).le ((u.int (PrN n f i).sq).hi.fz i) fun z => ?_
  --> z : Fin 7 → Space
  --> ⊢ ∫ (y : Space), W (update ((ins i) (0, z)) i y) * Pr g i F (update ((ins i) (0, z)) i y) ^ 2 ≤ ∫ (y : Space), U (update ((ins i) (0, z)) i y) * Pr g i F (update ((ins i) (0, z)) i y) ^ 2
  simp only [Pru,e,mul_pow,←mul_assoc,integral_mul_const,integral_const_mul,o,mul_one]; gcongr; /-> ⊢ ∫ (a : Space), W (update ((ins i) (0, z)) i a) * g a ^ 2 ≤ U ((ins i) (0, z)) -/ apply l
omit o in
lemma pau (f:Nice F) (o:NN F=1) (p:Pauli 5 F) (s:Finset (Fin 8)) (h:∀ i∈s,∀ j∈s,(i.1<5 ↔ j.1<5)) : ∑ i∈s,∫ x,F x*Pr g i F x ≤ ∫ x,g x*g x := by
  rcases (integral_nonneg (μ:=volume) (f:=fun x => g x*g x) fun x => mul_self_nonneg (g x)).eq_or_lt with z|z
  --> z : 0 = ∫ (x : Space), g x * g x
  · have := ((n.mul n).1.ae_eq_iff_eq volume continuous_zero).1 ((integral_eq_zero_iff_of_nonneg (f:=fun x => g x*g x) (fun x => mul_self_nonneg (g x)) (n.mul n).int).1 z.symm)
    --> this : (fun x => g x * g x) = 0
    have e (x) : g x=0 := mul_self_eq_zero.1 (congrFun this x)
    simp [Pr,e]
  --> z : 0 < ∫ (x : Space), g x * g x
  obtain ⟨c,_,a,b⟩ := nrm (F:=F) n z
  --> c : ℝ;  left✝ : c ^ 2 * ∫ (x : Space), g x * g x = 1;  a : ∫ (x : Space), (c * g x) ^ 2 = 1
  --> b : ∀ (i : Fin 8), ∫ (x : Cf), F x * Pr g i F x = (∫ (x : Space), g x * g x) * ∫ (x : Cf), F x * Pr (fun x => c * g x) i F x
  simp only [b,←mul_sum,PrE (n.cmul c) a f]; refine mul_le_of_le_one_right z.le ((hub (n.cmul c) a s f).trans_eq ?_)
  --> ⊢ (NN F + ∑ i ∈ s, ∑ j ∈ s, if j < i then NN (Pr (fun x => c * g x) i (Pr (fun x => c * g x) j F)) else 0) = 1
  rw [o,add_eq_left]; refine sum_eq_zero fun i u => sum_eq_zero fun j v => ite_eq_right_iff.2 fun l => ?_
  --> i : Fin 8;  u : i ∈ s;  j : Fin 8;  v : j ∈ s;  l : j < i
  --> ⊢ NN (Pr (fun x => c * g x) i (Pr (fun x => c * g x) j F)) = 0
  simp [NN,Pr0 (n.cmul c) f l.ne' (p i j l.ne' (h i u j v))]
end
lemma aene (i j:Fin 8) (h:j≠i) : ∀ᵐ x:Cf,x i≠x j := …  -- left out, as it's much like another proof
end
section
set_option maxHeartbeats 1000000
noncomputable section
open MeasureTheory Real Finset Function Numerics
lemma bm2 {E:Type} [MeasurableSpace E] (u:ℕ → ℕ → ℝ) (a b:E → Space) (h:Measurable a) (k:Measurable b) : BM fun x => u (sh ‖a x‖) (sh ‖b x‖) := by
  have := BM.sum (range (ns+1)) fun i _ => ((shB fun j => if j=i then 1 else 0).comp _ h.norm).mul ((shB (u i)).comp _ k.norm)
  --> this : BM fun x => ∑ i ∈ range (ns + 1), (if sh ‖a x‖ = i then 1 else 0) * u i (sh ‖b x‖)
  simpa only [ite_mul,one_mul,zero_mul,sum_ite_eq,mem_range,shl,if_true] using this
lemma PPB {E:Type} [MeasurableSpace E] (a b:E → Space) (h:Measurable a) (k:Measurable b) : BM fun x => PP (a x) (b x) :=
  (bm2 pA a b h k).add ((bm2 pB a b h k).mul ⟨(unM.comp h).inner (unM.comp k),1,fun _ => cs1 _ _⟩)
section
variable (H:Facts) {F:Cf → ℝ}
include H
lemma PPi (i j) : Pot fun x:Cf => 1/PP (x i-NC 0) (x j-NC 0) := by
  have m (i) : Measurable fun x:Cf => x i-NC 0 := by fun_prop
  obtain ⟨_,C,c⟩ := bm2 (fun a b => 1/(pA a b-|pB a b|)) _ _ (m i) (m j)
  --> left✝ : Measurable fun x => 1 / (pA (sh ‖x i - NC 0‖) (sh ‖x j - NC 0‖) - |pB (sh ‖x i - NC 0‖) (sh ‖x j - NC 0‖)|)
  --> C : ℝ
  --> c : ∀ (x : Cf), |(fun x => 1 / (pA (sh ‖x i - NC 0‖) (sh ‖x j - NC 0‖) - |pB (sh ‖x i - NC 0‖) (sh ‖x j - NC 0‖)|)) x| ≤ C
  refine .bd (measurable_const.div (PPB _ _ (m i) (m j)).1) ⟨C,fun x => le_trans ?_ (c x)⟩
  --> x : Cf
  --> ⊢ |1 / PP (x i - NC 0) (x j - NC 0)| ≤ |(fun x => 1 / (pA (sh ‖x i - NC 0‖) (sh ‖x j - NC 0‖) - |pB (sh ‖x i - NC 0‖) (sh ‖x j - NC 0‖)|)) x|
  exact abs_le_abs_of_nonneg (one_div_pos.2 (PPp H _ _)).le (one_div_le_one_div_of_le (sub_pos.2 (H.p_ _ (shl _) _ (shl _))) (PP0 H _ _))
lemma hubb (f:Nice F) (o:NN F=1) : lam*∑ i,(∫ x,F x*Pr GH i F x) ≤ par 0+∑ i,∑ j∈Iio i,∫ x,1/PP (x i-NC 0) (x j-NC 0)*F x^2 := by
  obtain ⟨l1,l2,l3,l4⟩ := H.lam_
  --> l1 : 0 < par 0;  l2 : gN < 2
  --> l3 : lam * ∑ i ∈ range (ns + 1), ∑ j ∈ range (ns + 1), pA i j * gm i * gm j ≤ gN;  l4 : 0 < gN
  have l0 := lam0 H
  --> l0 : 0 < lam
  have N : ∫ x,GH x*GH x=gN := by
    simpa [GH,gN] using (HI.bil (range 7) (range 7) gc gc fun i a j b => ovI (a:=ga i) (b:=ga j) (by linarith [(H.g_ i (mr a)).2,(H.g_ j (mr b)).2]) (NC 0) (NC 0)).2
  obtain ⟨c,c1,a,b⟩ := nrm (F:=F) (GHN H) (N ▸ l4)
  --> c : ℝ;  c1 : c ^ 2 * ∫ (x : Space), GH x * GH x = 1;  a : ∫ (x : Space), (c * GH x) ^ 2 = 1
  --> b : ∀ (i : Fin 8), ∫ (x : Cf), F x * Pr GH i F x = (∫ (x : Space), GH x * GH x) * ∫ (x : Cf), F x * Pr (fun x => c * GH x) i F x
  rw [N] at c1 b
  --> c1 : c ^ 2 * gN = 1
  --> b : ∀ (i : Fin 8), ∫ (x : Cf), F x * Pr GH i F x = gN * ∫ (x : Cf), F x * Pr (fun x => c * GH x) i F x
  have n := (GHN H).cmul c
  --> n : Nice fun x => c * GH x
  have G (x) : GH x=gg ‖x-NC 0‖ := rfl
  have A0 (i h j k) : 0 ≤ pA i j := (abs_nonneg _).trans (H.p_ i h j k).le
  have gm0 (i) : 0 ≤ gm i := by
    unfold gm ov; split_ifs; swap; /-> h✝ : ¬i < ns  ⊢ 0 ≤ (∑ k ∈ range 7, gc k * rexp (-(ga k - 1) * gy i ^ 2)) ^ 2 * (√(π / (1 + 1)) ^ 3 * rexp (-(1 * 1 / (1 + 1)) * 0)) -/ positivity
    --> h✝ : i < ns
    --> ⊢ 0 ≤ ∑ k ∈ range 448, gg (gx (448 * i + k)) ^ 2 * (gx (448 * i + k + 1) ^ 3 - gx (448 * i + k) ^ 3) * (π * 4 / 3)
    exact sum_nonneg fun k _ => mul_nonneg (mul_nonneg (sq_nonneg _) (sub_nonneg.2 (pow_le_pow_left₀ (gx0 _) (gxm.monotone (by omega)) _))) (by positivity)
  have tr (W:Space → ℝ) : ∫ y,W (y-NC 0)*(c*GH y)^2=c^2*∫ y,W y*gg ‖y‖^2 := by
    rw [←integral_sub_right_eq_self (fun y => W y*gg ‖y‖^2) (NC 0),←integral_const_mul]; congr 1; funext y; rw [G]; /-> y : Space  ⊢ W (y - NC 0) * (c * gg ‖y - NC 0‖) ^ 2 = c ^ 2 * (W (y - NC 0) * gg ‖y - NC 0‖ ^ 2) -/ ring
  have od (z) : ∫ y,PP y z*gg ‖y‖^2=∫ y:Space,pA (sh ‖y‖) (sh ‖z‖)*gg ‖y‖^2 := by
    have i : Integrable fun y => PP y z*gg ‖y‖^2 := by
      simpa [G] using ((PPB (fun y:Space => y-NC 0) (fun _ => z) (by fun_prop) (by fun_prop)).pot.int (GHN H).sq).comp_add_right (NC 0)
    have := ((i.hi.add ⟨i.comp_neg,integral_neg_eq_self (fun y => PP y z*gg ‖y‖^2) _⟩).mul (1/2)).2
    --> this : ∫ (x : Space), 1 / 2 * (PP x z * gg ‖x‖ ^ 2 + PP (-x) z * gg ‖-x‖ ^ 2) = 1 / 2 * ((∫ (x : Space), PP x z * gg ‖x‖ ^ 2) + ∫ (x : Space), PP x z * gg ‖x‖ ^ 2 ∂volume)
    refine Eq.trans (by ring) (this.symm.trans (integral_congr_ae ?_))
    --> ⊢ (fun x => 1 / 2 * (PP x z * gg ‖x‖ ^ 2 + PP (-x) z * gg ‖-x‖ ^ 2)) =ᵐ[volume] fun y => pA (sh ‖y‖) (sh ‖z‖) * gg ‖y‖ ^ 2
    filter_upwards [(volume:Measure Space).ae_ne 0] with y h
    --> y : Space;  h : y ≠ 0
    --> ⊢ 1 / 2 * (PP y z * gg ‖y‖ ^ 2 + PP (-y) z * gg ‖-y‖ ^ 2) = pA (sh ‖y‖) (sh ‖z‖) * gg ‖y‖ ^ 2
    have : un (-y)= -un y := by simp [un,h]
    simp only [PP,cs,this,norm_neg,inner_neg_left]; /-> ⊢ 1 / 2 * ((pA (sh ‖y‖) (sh ‖z‖) + pB (sh ‖y‖) (sh ‖z‖) * inner ℝ (un y) (un z)) * gg ‖y‖ ^ 2 + (pA (sh ‖y‖) (sh ‖z‖) + pB (sh ‖y‖) (sh ‖z‖) * -inner ℝ (un y) (un z)) * gg ‖y‖ ^ 2) = pA (sh ‖y‖) (sh ‖z‖) * gg ‖y‖ ^ 2 -/ ring
  set g := fun x => c*GH x with hg
  have K (i j) (h:j≠i) : lam*gN*NN (Pr g i (Pr g j F)) ≤ ∫ x,1/PP (x i-NC 0) (x j-NC 0)*F x^2 := by
    have m (i) : Measurable fun x:Cf => x i-NC 0 := by fun_prop
    have w := (PPB _ _ (m i) (m j)).pot
    --> w : Pot fun x => PP (x i - NC 0) (x j - NC 0)
    let u (b) := c^2*∑ a∈range (ns+1),pA a b*gm a
    have U := ((shB u).comp _ (m j).norm).pot
    --> U : Pot fun x => u (sh ‖x j - NC 0‖)
    have s1 := avg n a (PrN n f j) i w U (fun x y => by simp [h]) (fun x => (PPB _ _ ((m i).comp (measurable_update x)) ((m j).comp (measurable_update x))).pot) fun x => by
      --> x : Fin 8 → Space
      --> ⊢ ∫ (y : Space), PP (update x i y i - NC 0) (update x i y j - NC 0) * g y ^ 2 ≤ u (sh ‖x j - NC 0‖)
      simp only [update_self,update_of_ne h,hg]; rw [tr (PP · (x j-NC 0)),od]
      --> ⊢ c ^ 2 * ∫ (y : Space), pA (sh ‖y‖) (sh ‖x j - NC 0‖) * gg ‖y‖ ^ 2 ≤ u (sh ‖x j - NC 0‖)
      exact mul_le_mul_of_nonneg_left (gmb H (pA · _) fun a k => A0 a k _ (shl _)) (sq_nonneg c)
    --> s1 : ∫ (x : Cf), PP (x i - NC 0) (x j - NC 0) * Pr g i (Pr g j F) x ^ 2 ≤ ∫ (x : Cf), u (sh ‖x j - NC 0‖) * Pr g i (Pr g j F) x ^ 2
    have s2 := avg n a (PrN n f i) j U (.const (1/(lam*gN))) (fun _ _ => rfl) (fun x => ((shB u).comp _ ((m j).comp (measurable_update x)).norm).pot) fun x => by
      --> x : Fin 8 → Space  ⊢ ∫ (y : Space), u (sh ‖update x j y j - NC 0‖) * g y ^ 2 ≤ 1 / (lam * gN)
      simp only [update_self,hg]; rw [tr fun y => u (sh ‖y‖)]
      --> ⊢ c ^ 2 * ∫ (y : Space), u (sh ‖y‖) * gg ‖y‖ ^ 2 ≤ 1 / (lam * gN)
      grw [gmb H u fun b k => mul_nonneg (sq_nonneg c) (sum_nonneg fun a l => mul_nonneg (A0 a (mr l) b k) (gm0 a))]
      --> ⊢ c ^ 2 * ∑ a ∈ range (ns + 1), u a * gm a ≤ 1 / (lam * gN)
      have : ∑ b∈range (ns+1),u b*gm b=c^2*∑ a∈range (ns+1),∑ b∈range (ns+1),pA a b*gm a*gm b := by rw [sum_comm]; /-> ⊢ ∑ b ∈ range (ns + 1), u b * gm b = c ^ 2 * ∑ y ∈ range (ns + 1), ∑ x ∈ range (ns + 1), pA x y * gm x * gm y -/ simp only [u,mul_sum,sum_mul,mul_assoc]
      rw [this,eq_div_of_mul_eq l4.ne' c1]; generalize (∑ a∈range (ns+1),∑ b∈range (ns+1),pA a b*gm a*gm b)=S at l3 ⊢
      --> S : ℝ;  l3 : lam * S ≤ gN  ⊢ 1 / gN * (1 / gN * S) ≤ 1 / (lam * gN)
      field_simp; /-> ⊢ S * lam ≤ gN -/ linarith only [l3]
    --> s2 : ∫ (x : Cf), u (sh ‖x j - NC 0‖) * Pr g j (Pr g i F) x ^ 2 ≤ ∫ (x : Cf), 1 / (lam * gN) * Pr g j (Pr g i F) x ^ 2
    rw [PrC n f j i,integral_const_mul] at s2
    --> s2 : ∫ (x : Cf), u (sh ‖x j - NC 0‖) * Pr g i (Pr g j F) x ^ 2 ≤ 1 / (lam * gN) * ∫ (a : Cf), Pr g i (Pr g j F) a ^ 2
    have d := PrN n (PrN n f j) i
    --> d : Nice (Pr g i (Pr g j F))
    have e : ∫ x,F x*Pr g i (Pr g j F) x=NN (Pr g i (Pr g j F)) := by
      rw [←PrE n a (PrN n f j),←PrS n d f j,PrC n (PrN n f j) j i,PrP n a]
    have t : 0<lam*gN := by positivity
    generalize lam*gN=T at t s2 ⊢
    --> T : ℝ;  t : 0 < T
    --> s2 : ∫ (x : Cf), u (sh ‖x j - NC 0‖) * Pr g i (Pr g j F) x ^ 2 ≤ 1 / T * ∫ (a : Cf), Pr g i (Pr g j F) a ^ 2
    --> ⊢ T * NN (Pr g i (Pr g j F)) ≤ ∫ (x : Cf), 1 / PP (x i - NC 0) (x j - NC 0) * F x ^ 2
    have r := ((f.mul d).int.hi.mul (2*T)).le (((PPi H i j).int f.sq).hi.add ((w.int d.sq).hi.mul (T^2))) fun x => by
      --> x : Cf
      --> ⊢ 2 * T * (F x * Pr g i (Pr g j F) x) ≤ … + T ^ 2 * (PP (x i - NC 0) (x j - NC 0) * Pr g i (Pr g j F) x ^ 2)
      have p := PPp H (x i-NC 0) (x j-NC 0)
      --> p : 0 < PP (x i - NC 0) (x j - NC 0)
      field_simp; /-> ⊢ 2 * T * F x * Pr g i (Pr g j F) x * PP (x i - NC 0) (x j - NC 0) ≤ F x ^ 2 + T ^ 2 * Pr g i (Pr g j F) x ^ 2 * PP (x i - NC 0) (x j - NC 0) ^ 2 -/ linarith only [sq_nonneg (F x-T*PP (x i-NC 0) (x j-NC 0)*Pr g i (Pr g j F) x)]
    --> r : 2 * T * ∫ (x : Cf), F x * Pr g i (Pr g j F) x ≤ (∫ (x : Cf), 1 / PP (x i - NC 0) (x j - NC 0) * F x ^ 2) + T ^ 2 * ∫ (x : Cf), PP (x i - NC 0) (x j - NC 0) * Pr g i (Pr g j F) x ^ 2
    grw [s1,s2,e] at r
    --> r : 2 * T * NN (Pr g i (Pr g j F)) ≤ … + T ^ 2 * (1 / T * ∫ (a : Cf), Pr g i (Pr g j F) a ^ 2)
    rw [←mul_assoc (T^2),show T^2*(1/T)=T by field_simp] at r; unfold NN at r ⊢; /-> r : 2 * T * ∫ (x : Cf), Pr g i (Pr g j F) x ^ 2 ≤ … + T * ∫ (a : Cf), Pr g i (Pr g j F) a ^ 2  ⊢ T * ∫ (x : Cf), Pr g i (Pr g j F) x ^ 2 ≤ ∫ (x : Cf), 1 / PP (x i - NC 0) (x j - NC 0) * F x ^ 2 -/ linarith only [r]
  have u := mul_le_mul_of_nonneg_left (hub n a univ f) (mul_pos l0 l4).le
  --> u : lam * gN * ∑ i, NN (Pr g i F) ≤ lam * gN * (NN F + ∑ i, ∑ j, if j < i then NN (Pr g i (Pr g j F)) else 0)
  have v := sum_le_sum (s:=univ) fun i _ => sum_le_sum (s:=Iio i) fun j k => K i j (mem_Iio.1 k).ne
  --> v : ∑ i, ∑ i_1 < i, lam * gN * NN (Pr g i (Pr g i_1 F)) ≤ ∑ i, ∑ i_1 < i, ∫ (x : Cf), 1 / PP (x i - NC 0) (x i_1 - NC 0) * F x ^ 2
  simp only [b,←mul_sum,PrE n a f,o,←sum_filter,filter_gt_eq_Iio] at u v ⊢
  --> u : lam * gN * ∑ i, NN (Pr g i F) ≤ lam * gN * (1 + ∑ x, ∑ x_1 < x, NN (Pr g x (Pr g x_1 F)))
  --> v : lam * gN * ∑ i, ∑ i_1 < i, NN (Pr g i (Pr g i_1 F)) ≤ …
  --> ⊢ lam * (gN * ∑ i, NN (Pr g i F)) ≤ par 0 + ∑ i, ∑ j < i, ∫ (x : Cf), 1 / PP (x i - NC 0) (x j - NC 0) * F x ^ 2
  have : lam*gN ≤ par 0 := by unfold lam; /-> ⊢ par 0 * (2 - gN) * gN ≤ par 0 -/ linarith only [mul_nonneg l1.le (sq_nonneg (gN-1))]
  linarith only [u,v,this]
lemma lower (h:states.IsState F) : 14/2.874-∑ t∈range 6,hC t-∑ k∈range 27,sm k^2/2-par 0-8*(par 6+1/7)-5*kap 0-3*kap 1-∑ a∈range 6,wt 0 a*dd a-∑ a∈range 6,wt 1 a*dd a ≤ states.energy F := by
  obtain ⟨c,k,p,o⟩ := h
  --> c : ContDiff ℝ (↑⊤) F;  k : HasCompactSupport F;  p : states.Allowed F
  --> o : ∫ (x : Fin 8 → Space), F x ^ 2 = 1
  have s := smC c k; have f := s.n
  --> s : Sm F;  f : Nice F
  have T (i:Fin 8) := (Nice.sum univ fun k _ => (s.d (Pi.single i (ee k))).sq).int.hi
  --> T : ∀ (i : Fin 8), HI volume (fun x => ∑ i_1, (fderiv ℝ F x) (Pi.single i (ee i_1)) ^ 2) (∫ (x : Fin 8 → Space), ∑ i_1, (fderiv ℝ F x) (Pi.single i (ee i_1)) ^ 2)
  have V (i) := (((V1P H).at i).int f.sq).hi
  --> V : ∀ (i : Fin 8), HI volume (fun x => V1 (x i) * F x ^ 2) (∫ (x : Cf), V1 (x i) * F x ^ 2)
  have O : HI volume _ _ := ⟨f.sq.int,o⟩
  --> O : HI volume (fun x => F x ^ 2) 1
  have A (n) (hn:n<2) (i) := (((((((T i).fz i).mul (1/2)).add ((V i).fz i)).add ((O.fz i).mul (par 6+1/7+kap n))).add ((PrI (GHN H) f f i).mul lam)).add (HI.sum (range 6) fun a _ => (PrI (YaN H a) f f i).mul (wt n a))).pos fun z => by
    --> n : ℕ;  hn : n < 2;  i : Fin 8;  z : Fin 7 → Space  ⊢ (long)
    simpa only [gd,dsl s.df,update_self,sq] using oneb H (s.sl (ins i (0,z)) i) hn
  --> A : ∀ n < 2, ∀ (i : Fin 8), 0 ≤ (((1 / 2 * ∫ (x : Fin 8 → Space), ∑ i_1, (fderiv ℝ F x) (Pi.single i (ee i_1)) ^ 2) + ∫ (x : Cf), V1 (x i) * F x ^ 2) + (par 6 + 1 / 7 + kap n) * 1 + lam * ∫ (x : Cf), F x * Pr GH i F x) + ∑ i_1 ∈ range 6, wt n i_1 * ∫ (x : Cf), F x * Pr (Ya i_1) i F x
  have B (n) (t:Finset (Fin 8)) (h:∀ i∈t,∀ j∈t,(i.1<5 ↔ j.1<5)) : ∑ i∈t,∑ a∈range 6,wt n a*(∫ x,F x*Pr (Ya a) i F x) ≤ ∑ a∈range 6,wt n a*dd a := by
    rw [sum_comm]; refine sum_le_sum fun a u => ?_
    --> a : ℕ;  u : a ∈ range 6  ⊢ ∑ x ∈ t, wt n a * ∫ (x_1 : Cf), F x_1 * Pr (Ya a) x F x_1 ≤ wt n a * dd a
    rw [←mul_sum]; /-> ⊢ wt n a * ∑ i ∈ t, ∫ (x : Cf), F x * Pr (Ya a) i F x ≤ wt n a * dd a -/ exact mul_le_mul_of_nonneg_left ((pau (YaN H a) f o p.1 t h).trans ((GGI H a a).2.trans_le (H.d_.1 a (mr u)).2)) (le_max_left _ _)
  have P := (((HI.sum univ fun i _ => V i).add (HI.sum univ fun i _ => HI.sum (Iio i) fun j _ => ((PPi H i j).int f.sq).hi)).add (O.mul (14/2.874-∑ t∈range 6,hC t-∑ k∈range 27,sm k^2/2))).ale (potP.int f.sq).hi (by
    --> ⊢ ∀ᵐ (x : Cf), ∑ i, V1 (x i) * F x ^ 2 + ∑ i, ∑ i_1 < i, 1 / PP (x i - NC 0) (x i_1 - NC 0) * F x ^ 2 + (14 / 2.874 - ∑ t ∈ range 6, hC t - ∑ k ∈ range 27, sm k ^ 2 / 2) * F x ^ 2 ≤ states.potential x * F x ^ 2
    have : ∀ᵐ x:Cf,∀ i j,j≠i → x i≠x j := by simpa only [Filter.eventually_all] using aene
    filter_upwards [this] with x h
    --> x : Cf;  h : ∀ (i j : Fin 8), j ≠ i → x i ≠ x j
    simpa only [add_mul,sum_mul] using mul_le_mul_of_nonneg_right (potL H x h) (sq_nonneg (F x)))
  --> P : ((∑ i, ∫ (x : Cf), V1 (x i) * F x ^ 2) + ∑ i, ∑ i_1 < i, ∫ (x : Cf), 1 / PP (x i - NC 0) (x i_1 - NC 0) * F x ^ 2) + (14 / 2.874 - ∑ t ∈ range 6, hC t - ∑ k ∈ range 27, sm k ^ 2 / 2) * 1 ≤ ∫ (x : Fin 8 → Space), states.potential x * F x ^ 2
  have E : states.energy F=_ := (((HI.sum univ fun i _ => (T i).mul (1/2)).add (potP.int f.sq).hi).cg (fun x => by simp only [kinE,mul_sum]) rfl).2
  --> E : states.energy F = (∑ i, 1 / 2 * ∫ (x : Fin 8 → Space), ∑ i_1, (fderiv ℝ F x) (Pi.single i (ee i_1)) ^ 2) + ∫ (x : Fin 8 → Space), states.potential x * F x ^ 2
  have U := hubb H f o
  --> U : lam * ∑ i, ∫ (x : Cf), F x * Pr GH i F x ≤ par 0 + ∑ i, ∑ j < i, ∫ (x : Cf), 1 / PP (x i - NC 0) (x j - NC 0) * F x ^ 2
  have a := sum_nonneg (s:=Iio 5) fun i _ => A 0 (by omega) i
  --> a : 0 ≤ ∑ i < 5, ((((1 / 2 * ∫ (x : Fin 8 → Space), ∑ i_1, (fderiv ℝ F x) (Pi.single i (ee i_1)) ^ 2) + ∫ (x : Cf), V1 (x i) * F x ^ 2) + (par 6 + 1 / 7 + kap 0) * 1 + lam * ∫ (x : Cf), F x * Pr GH i F x) + ∑ i_1 ∈ range 6, wt 0 i_1 * ∫ (x : Cf), F x * Pr (Ya i_1) i F x)
  have b := sum_nonneg (s:=(Iio 5)ᶜ) fun i _ => A 1 (by omega) i
  --> b : 0 ≤ ∑ i ∈ (Iio 5)ᶜ, ((((1 / 2 * ∫ (x : Fin 8 → Space), ∑ i_1, (fderiv ℝ F x) (Pi.single i (ee i_1)) ^ 2) + ∫ (x : Cf), V1 (x i) * F x ^ 2) + (par 6 + 1 / 7 + kap 1) * 1 + lam * ∫ (x : Cf), F x * Pr GH i F x) + ∑ i_1 ∈ range 6, wt 1 i_1 * ∫ (x : Cf), F x * Pr (Ya i_1) i F x)
  simp only [←sum_add_sum_compl (Iio (5:Fin 8))] at P E U
  --> P : ((∑ i < 5, ∫ (x : Cf), V1 (x i) * F x ^ 2) + ∑ i ∈ (Iio 5)ᶜ, ∫ (x : Cf), V1 (x i) * F x ^ 2) + ((∑ i < 5, …) + ∑ i ∈ (Iio 5)ᶜ, ∑ i_1 < i, ∫ (x : Cf), 1 / PP (x i - NC 0) (x i_1 - NC 0) * F x ^ 2) + … ≤ …
  --> E : states.energy F = ((∑ i < 5, …) + ∑ i ∈ (Iio 5)ᶜ, 1 / 2 * ∫ (x : Fin 8 → Space), ∑ i_1, (fderiv ℝ F x) (Pi.single i (ee i_1)) ^ 2) + …
  --> U : lam * ((∑ i < 5, ∫ (x : Cf), F x * Pr GH i F x) + ∑ i ∈ (Iio 5)ᶜ, ∫ (x : Cf), F x * Pr GH i F x) ≤ par 0 + ((∑ i < 5, …) + ∑ i ∈ (Iio 5)ᶜ, ∑ j < i, ∫ (x : Cf), 1 / PP (x i - NC 0) (x j - NC 0) * F x ^ 2)
  simp only [sum_add_distrib,←mul_sum,sum_const,show #(Iio (5:Fin 8))=5 by decide,show #(Iio (5:Fin 8))ᶜ=3 by decide,nsmul_eq_mul,Nat.cast_ofNat] at a b E
  --> a : 0 ≤ (((1 / 2 * ∑ i < 5, …) + ∑ x < 5, ∫ (x_1 : Cf), V1 (x_1 x) * F x_1 ^ 2) + (par 6 + 1 / 7 + kap 0) * (5 * 1) + lam * ∑ i < 5, ∫ (x : Cf), F x * Pr GH i F x) + ∑ x < 5, ∑ i ∈ range 6, wt 0 i * ∫ (x_1 : Cf), F x_1 * Pr (Ya i) x F x_1
  --> b : 0 ≤ (((1 / 2 * ∑ i ∈ (Iio 5)ᶜ, …) + ∑ x ∈ (Iio 5)ᶜ, ∫ (x_1 : Cf), V1 (x_1 x) * F x_1 ^ 2) + (par 6 + 1 / 7 + kap 1) * (3 * 1) + lam * ∑ i ∈ (Iio 5)ᶜ, ∫ (x : Cf), F x * Pr GH i F x) + ∑ x ∈ (Iio 5)ᶜ, ∑ i ∈ range 6, wt 1 i * ∫ (x_1 : Cf), F x_1 * Pr (Ya i) x F x_1
  --> E : states.energy F = ((1 / 2 * ∑ i < 5, …) + 1 / 2 * ∑ i ∈ (Iio 5)ᶜ, …) + …
  linarith only [a,b,P,E,U,B 0 (Iio 5) (by decide),B 1 (Iio 5)ᶜ (by decide)]
end
end
section
set_option maxHeartbeats 1000000
noncomputable section
open MeasureTheory Real Finset Function Numerics
lemma invI {r d:ℝ} (p:0<r) (h:0<d) : ∫ t in Set.Ioo (0:ℝ) 1,2/√π*√r/√(1-t^2)^3*exp (-(r*t^2/(1-t^2))*d^2)=1/d := by
  have P {t:ℝ} (h:t∈Set.Ioo (0:ℝ) 1) : 0<1-t^2 := by nlinarith [h.1,h.2]
  have im : (fun t => t/√(1-t^2))''Set.Ioo 0 1=Set.Ioi 0 := by
    ext u; constructor
    --> u : ℝ  ⊢ u ∈ (fun t => t / √(1 - t ^ 2)) '' Set.Ioo 0 1 → u ∈ Set.Ioi 0
    · rintro ⟨t,h,rfl⟩; /-> t : ℝ;  h : t ∈ Set.Ioo 0 1  ⊢ (fun t => t / √(1 - t ^ 2)) t ∈ Set.Ioi 0 -/ exact div_pos h.1 (sqrt_pos.2 (P h))
    --> u : ℝ  ⊢ u ∈ Set.Ioi 0 → u ∈ (fun t => t / √(1 - t ^ 2)) '' Set.Ioo 0 1
    · intro (h:0<u); refine ⟨sin (arctan u),?_,?_⟩
      --> h : 0 < u  ⊢ sin (arctan u) ∈ Set.Ioo 0 1
      · rw [sin_arctan]; /-> ⊢ u / √(1 + u ^ 2) ∈ Set.Ioo 0 1 -/ exact ⟨by positivity,(div_lt_one (by positivity)).2 (lt_sqrt_of_sq_lt (by linarith))⟩
      --> h : 0 < u  ⊢ (fun t => t / √(1 - t ^ 2)) (sin (arctan u)) = u
      · dsimp only; /-> ⊢ sin (arctan u) / √(1 - sin (arctan u) ^ 2) = u -/ rw [←tan_arcsin,arcsin_sin (neg_pi_div_two_lt_arctan u).le (arctan_lt_pi_div_two u).le,tan_arctan]
  have := integral_image_eq_integral_abs_deriv_smul (s:=Set.Ioo 0 1) (f:=fun t => t/√(1-t^2)) (f':=fun t => 1/√(1-t^2)^3) measurableSet_Ioo (fun t h => by
    --> t : ℝ;  h : t ∈ Set.Ioo 0 1
    --> ⊢ HasDerivWithinAt (fun t => t / √(1 - t ^ 2)) (1 / √(1 - t ^ 2) ^ 3) (Set.Ioo 0 1) t
    have q := P h
    --> q : 0 < 1 - t ^ 2
    refine (((hasDerivAt_id t).div (((hasDerivAt_pow 2 t).const_sub 1).sqrt q.ne') (by positivity)).congr_deriv ?_).hasDerivWithinAt
    --> ⊢ (1 * √(1 - t ^ 2) - id t * (-(↑2 * t ^ (2 - 1)) / (2 * √(1 - t ^ 2)))) / √(1 - t ^ 2) ^ 2 = 1 / √(1 - t ^ 2) ^ 3
    simp; field_simp; linarith [sq_sqrt q.le]) (StrictMonoOn.injOn fun a x b y l => div_lt_div₀ l (sqrt_le_sqrt (by nlinarith [x.1])) y.1.le (sqrt_pos.2 (P y))) fun u => 2/√π*√r*exp (-(r*d^2)*u^2)
  --> this : ∫ (x : ℝ) in (fun t => t / √(1 - t ^ 2)) '' Set.Ioo 0 1, 2 / √π * √r * rexp (-(r * d ^ 2) * x ^ 2) = ∫ (x : ℝ) in Set.Ioo 0 1, |1 / √(1 - x ^ 2) ^ 3| • (2 / √π * √r * rexp (-(r * d ^ 2) * (x / √(1 - x ^ 2)) ^ 2))
  rw [im,integral_const_mul,integral_gaussian_Ioi,sqrt_div pi_pos.le,sqrt_mul p.le,sqrt_sq h.le] at this
  --> this : 2 / √π * √r * (√π / (√r * d) / 2) = …
  refine Eq.trans (setIntegral_congr_fun measurableSet_Ioo fun t h => ?_) (this.symm.trans (by field_simp))
  --> t : ℝ;  h : t ∈ Set.Ioo 0 1
  --> ⊢ … = |1 / √(1 - t ^ 2) ^ 3| • (2 / √π * √r * rexp (-(r * d ^ 2) * (t / √(1 - t ^ 2)) ^ 2))
  simp only [smul_eq_mul,div_pow,sq_sqrt (P h).le]; rw [abs_of_nonneg (by positivity)]; /-> ⊢ … = 1 / √(1 - t ^ 2) ^ 3 * (2 / √π * √r * rexp (-(r * d ^ 2) * (t ^ 2 / (1 - t ^ 2)))) -/ ring_nf
lemma cou {E:Type} [MeasureSpace E] [SFinite (volume:Measure E)] {F d:E → ℝ} (m:Measurable d) (mf:Measurable F) (p:∀ᵐ x,0<d x) (i:Integrable fun x => 1/d x*F x) {r:ℝ} (h:0<r) (J:ℝ → ℝ)
    (j:∀ t:ℝ,0<1-t^2 → ∫ x,F x*exp (-(r*t^2/(1-t^2))*d x^2)=√(1-t^2)^3*J t) : HI volume (fun x => 1/d x*F x) (2/√π*√r*∫ t in 0..1,J t) := by
  refine ⟨i,?_⟩
  --> ⊢ ∫ (x : E), 1 / d x * F x = 2 / √π * √r * ∫ (t : ℝ) in 0..1, J t
  let K (x) (t:ℝ) := 2/√π*√r/√(1-t^2)^3*exp (-(r*t^2/(1-t^2))*d x^2)
  have k (x) (p:0<d x) : ∫ t in Set.Ioo 0 1,K x t=1/d x := invI h p
  have n (x t) : ‖K x t‖=K x t := norm_of_nonneg (by positivity)
  have := integral_integral_swap (μ:=volume) (ν:=volume.restrict (Set.Ioo 0 1)) (f:=fun x t => K x t*F x) ((integrable_prod_iff (Measurable.aestronglyMeasurable (by unfold uncurry K; fun_prop))).2 ⟨p.mono fun x p => (Integrable.of_integral_ne_zero (f:=K x) (by rw [k x p]; positivity)).mul_const (F x),i.norm.congr (p.mono fun x p => by simp only [uncurry,norm_mul,n,integral_mul_const,k x p,norm_of_nonneg (one_div_pos.2 p).le])⟩)
  --> this : ∫ (x : E), ∫ (y : ℝ) in Set.Ioo 0 1, K x y * F x = ∫ (y : ℝ) in Set.Ioo 0 1, ∫ (x : E), K x y * F x
  refine (integral_congr_ae (p.mono fun x p => by simp only [integral_mul_const,k x p])).trans (this.trans ?_)
  --> ⊢ ∫ (y : ℝ) in Set.Ioo 0 1, ∫ (x : E), K x y * F x = 2 / √π * √r * ∫ (t : ℝ) in 0..1, J t
  rw [intervalIntegral.integral_of_le zero_le_one,integral_Ioc_eq_integral_Ioo,←integral_const_mul]
  --> ⊢ ∫ (y : ℝ) in Set.Ioo 0 1, ∫ (x : E), K x y * F x = ∫ (a : ℝ) in Set.Ioo 0 1, 2 / √π * √r * J a ∂volume
  refine setIntegral_congr_fun measurableSet_Ioo fun t h => ?_
  --> t : ℝ;  h : t ∈ Set.Ioo 0 1  ⊢ ∫ (x : E), K x t * F x = 2 / √π * √r * J t
  have q : 0<1-t^2 := by nlinarith [h.1,h.2]
  simp only [K,mul_assoc,integral_const_mul,mul_comm (exp _),j t q]; /-> ⊢ 2 / √π * √r / √(1 - t ^ 2) ^ 3 * (√(1 - t ^ 2) ^ 3 * J t) = 2 / √π * (√r * J t) -/ field_simp
def mom (a b c d e m v:ℝ) := a+b*m+c*(m^2+v)+d*(m^3+3*m*v)+e*(m^4+6*m^2*v+3*v^2)
lemma g2 {p s:ℝ} (h:0<p+s) (P Z a b c d e:ℝ) : HI volume (fun x:ℝ => (a+b*x+c*x^2+d*x^3+e*x^4)*(exp (-p*(x-P)^2)*exp (-s*(x-Z)^2))) (√(π/(p+s))*exp (-(p*s/(p+s))*(Z-P)^2)*mom a b c d e ((p*P+s*Z)/(p+s)) (1/(2*(p+s)))) := by
  generalize hm:(p*P+s*Z)/(p+s)=m
  --> m : ℝ;  hm : (p * P + s * Z) / (p + s) = m  ⊢ HI volume … (… * mom a b c d e m (1 / (2 * (p + s))))
  refine ((g1 (f:=fun x => (a+b*x+c*x^2+d*x^3+e*x^4)*exp (-(p+s)*(x-m)^2)) h m (a+b*m+c*m^2+d*m^3+e*m^4) (b+2*c*m+3*d*m^2+4*e*m^3) (c+3*d*m+6*e*m^2) (d+4*e*m) e (fun x => by simp only [add_sub_cancel_right]; ring) rfl).mul (exp (-(p*s/(p+s))*(Z-P)^2))).cg (fun x => ?_) (by unfold mom; field_simp; /-> ⊢ 2 * ((p + s) * ((p + s) * (a + b * m + m ^ 2 * c + m ^ 3 * d + m ^ 4 * e) * 2 + (c + m * d * 3 + m ^ 2 * e * 6)) * 4 + e * 3 * 2) = 4 * ((p + s) * 2 * ((p + s) * (a + b * m) * 2 + c * ((p + s) * m ^ 2 * 2 + 1) + m * d * ((p + s) * m ^ 2 * 2 + 3)) + e * ((p + s) * m ^ 2 * 2 * ((p + s) * m ^ 2 * 2 + 6) + 3)) -/ ring)
  --> x : ℝ
  --> ⊢ … * ((a + b * x + c * x ^ 2 + d * x ^ 3 + e * x ^ 4) * rexp (-(p + s) * (x - m) ^ 2)) = (a + b * x + c * x ^ 2 + d * x ^ 3 + e * x ^ 4) * (rexp (-p * (x - P) ^ 2) * rexp (-s * (x - Z) ^ 2))
  rw [mul_left_comm,←exp_add,←exp_add,←hm]; congr 2; field_simp; /-> ⊢ -(p * s * (Z - P) ^ 2) + -((p + s) * x - (p * P + s * Z)) ^ 2 = (p + s) * (-(p * (x - P) ^ 2) + -(s * (x - Z) ^ 2)) -/ ring
def dl (m n:ℕ) : ℝ := if m=n then 1 else 0
def I1 (m:ℕ) (p P s Z:ℝ) := √(π/(p+s))*exp (-(p*s/(p+s))*(Z-P)^2)*(((p*P+s*Z)/(p+s))^m+dl m 2/(2*(p+s)))
lemma g3 {p s:ℝ} (h:0<p+s) (P Z:ℝ) {m:ℕ} (l:m ≤ 2) : HI volume (fun x:ℝ => x^m*exp (-p*(x-P)^2)*exp (-s*(x-Z)^2)) (I1 m p P s Z) :=
  (g2 h P Z (dl m 0) (dl m 1) (dl m 2) 0 0).cg (fun x => by interval_cases m <;> simp [dl,mul_assoc]) (by unfold I1; congr 1; /-> ⊢ mom (dl m 0) (dl m 1) (dl m 2) 0 0 ((p * P + s * Z) / (p + s)) (1 / (2 * (p + s))) = ((p * P + s * Z) / (p + s)) ^ m + dl m 2 / (2 * (p + s)) -/ interval_cases m <;> simp [dl,mom])
lemma g4 {p q t:ℝ} (a:0<p) (b:0<q) (c:0<1-t^2) (P Q:ℝ) {m n:ℕ} (l:m ≤ 2) (k:n ≤ 2) (z:P=0 ∧ Q=0 ∨ m=0 ∧ n=0) : HI volume (fun y:ℝ => y^n*exp (-q*(y-Q)^2)*I1 m p P (p*q/(p+q)*t^2/(1-t^2)) y) (√(π/p)*√(π/q)*√(1-t^2)*exp (-(p*q/(p+q)*(P-Q)^2)*t^2)*∑ k∈range (dg m n),co m n p q k*t^(2*k)) := by
  generalize hs:p*q/(p+q)*t^2/(1-t^2)=s
  --> s : ℝ;  hs : p * q / (p + q) * t ^ 2 / (1 - t ^ 2) = s
  --> ⊢ HI volume (fun y => y ^ n * rexp (-q * (y - Q) ^ 2) * I1 m p P s y) …
  have s0 : 0 ≤ s := by rw [←hs]; /-> ⊢ 0 ≤ p * q / (p + q) * t ^ 2 / (1 - t ^ 2) -/ positivity
  have T : t^2=s*(p+q)/(p*q+s*(p+q)) := by rw [eq_div_iff (by positivity),←hs]; field_simp; /-> ⊢ t ^ 2 * (1 - t ^ 2 + t ^ 2) = t ^ 2 -/ ring
  have S : √(π/p)*√(π/q)*√(1-t^2)=√(π/(p+s))*√(π/(q+p*s/(p+s))) := by
    rw [←sqrt_mul (by positivity),←sqrt_mul (by positivity),←sqrt_mul (by positivity),T]; congr 1; field_simp; /-> ⊢ (p * q + s * (p + q) - s * (p + q)) * (q * (p + s) + p * s) = p * q * (p * q + s * (p + q)) -/ ring
  have X : -(p*q/(p+q)*(P-Q)^2)*t^2= -(q*(p*s/(p+s))/(q+p*s/(p+s)))*(P-Q)^2 := by rw [T]; field_simp; /-> ⊢ -((P - Q) ^ 2 * s * (q * (p + s) + p * s)) = -((P - Q) ^ 2 * s * (p * q + (p + q) * s)) -/ ring
  let C (j) := dl (m+n) j*(s/(p+s))^m+dl n j*dl m 2/(2*(p+s))
  refine ((g2 (p:=q) (s:=p*s/(p+s)) (by positivity) Q P (C 0) (C 1) (C 2) (C 3) (C 4)).mul √(π/(p+s))).cg (fun y => ?_) ?_
  --> y : ℝ
  --> ⊢ √(π / (p + s)) * ((C 0 + C 1 * y + C 2 * y ^ 2 + C 3 * y ^ 3 + C 4 * y ^ 4) * (rexp (-q * (y - Q) ^ 2) * rexp (-(p * s / (p + s)) * (y - P) ^ 2))) = …
  · unfold I1; generalize exp (-q*_)=A; generalize exp _=B; generalize √(π/(p+s))=D
    --> A B D : ℝ
    --> ⊢ D * (… * (A * B)) = y ^ n * A * (D * B * (((p * P + s * y) / (p + s)) ^ m + dl m 2 / (2 * (p + s))))
    rcases z with ⟨rfl,rfl⟩|⟨rfl,rfl⟩
    --> X : -(p * q / (p + q) * (0 - 0) ^ 2) * t ^ 2 = -(q * (p * s / (p + s)) / (q + p * s / (p + s))) * (0 - 0) ^ 2
    --> ⊢ … = y ^ n * A * (D * B * (((p * 0 + s * y) / (p + s)) ^ m + dl m 2 / (2 * (p + s))))
    on_goal 1 => (obtain rfl|rfl|rfl := (by omega:m=0∨m=1∨m=2)) <;> (obtain rfl|rfl|rfl := (by omega:n=0∨n=1∨n=2))
    --> l k : 0 ≤ 2  ⊢ … = y ^ 0 * A * (D * B * (((p * 0 + s * y) / (p + s)) ^ 0 + dl 0 2 / (2 * (p + s))))
    all_goals simp [C,dl,-mul_eq_mul_left_iff]; ring
  --> ⊢ √(π / (p + s)) * (√(π / (q + p * s / (p + s))) * rexp (-(q * (p * s / (p + s)) / (q + p * s / (p + s))) * (P - Q) ^ 2) * mom (C 0) (C 1) (C 2) (C 3) (C 4) ((q * Q + p * s / (p + s) * P) / (q + p * s / (p + s))) (1 / (2 * (q + p * s / (p + s))))) = … * …
  · rw [S,X]; simp only [mul_assoc √_]; congr 3; simp only [pow_mul,T]
    --> ⊢ … = ∑ x ∈ range (dg m n), co m n p q x * (s * (p + q) / (p * q + s * (p + q))) ^ x
    rcases z with ⟨rfl,rfl⟩|⟨rfl,rfl⟩
    --> X : -(p * q / (p + q) * (0 - 0) ^ 2) * t ^ 2 = -(q * (p * s / (p + s)) / (q + p * s / (p + s))) * (0 - 0) ^ 2
    --> ⊢ mom (C 0) (C 1) (C 2) (C 3) (C 4) ((q * 0 + p * s / (p + s) * 0) / (q + p * s / (p + s))) (1 / (2 * (q + p * s / (p + s)))) = …
    on_goal 1 => (obtain rfl|rfl|rfl := (by omega:m=0∨m=1∨m=2)) <;> (obtain rfl|rfl|rfl := (by omega:n=0∨n=1∨n=2))
    --> l k : 0 ≤ 2  ⊢ … = ∑ x ∈ range (dg 0 0), co 0 0 p q x * …
    all_goals norm_num [C,dl,mom,dg,co,sum_range_succ] <;> field_simp <;> ring
def cg (a b:ℕ) (p P:ℝ) (x:Space) := x 0^a*x 1^b*gs p !₂[0,0,P] x
lemma cgp (a b p P x) : cg a b p P x=∏ k,x k^(![a,b,0] k)*exp (-p*(x k-![0,0,P] k)^2) := by
  rw [cg,gsp,prod_mul_distrib]; /-> ⊢ x.ofLp 0 ^ a * x.ofLp 1 ^ b * ∏ k, rexp (-p * (x.ofLp k - !₂[0, 0, P].ofLp k) ^ 2) = (∏ x_1, x.ofLp x_1 ^ ![a, b, 0] x_1) * ∏ x_1, rexp (-p * (x.ofLp x_1 - ![0, 0, P] x_1) ^ 2) -/ simp [Fin.prod_univ_three]
lemma cgN (a b P) {p:ℝ} (h:0.01<p) : Nice (cg a b p P) := by
  have g (k) (n:ℕ) : Gr fun x => x k^n := by
    induction n with
    --> ⊢ Gr fun x => x.ofLp k ^ 0
    | zero => simpa using Gr.const 1
    --> h : Gr fun x => x.ofLp k ^ n  ⊢ Gr fun x => x.ofLp k ^ (n + 1)
    | succ n h => simpa only [pow_succ] using h.mul (Gr.co k)
  exact ((g 0 a).mul (g 1 b)).nice h _
lemma cgI {a b} (l:a ≤ 2) (k:b ≤ 2) {p s:ℝ} (h:0<p+s) (P) (Z:Space) : HI volume (fun x => cg a b p P x*gs s Z x) (∏ k,I1 (![a,b,0] k) p (![0,0,P] k) s (Z k)) :=
  (p3 fun j => g3 h (![0,0,P] j) (Z j) (m:=![a,b,0] j) (by fin_cases j <;> simp [l,k])).cg (fun x => by rw [cgp,gsp,prod_mul_distrib]) rfl
lemma int2 {f g:Space → ℝ} (a:Nice f) (b:Nice g) : Integrable fun x:Space×Space => 1/‖x.1-x.2‖*(f x.1*g x.2) := by
  obtain ⟨a,C,k⟩ := a
  --> a : Continuous f;  C : ℝ;  k : ∀ (x : Space), |f x| ≤ C * Wt.w x
  refine ((coul2 b.int measurable_id).bdd_mul (f:=fun x => f x.1/Wt.w x.1) (c:=C) ((a.measurable.div Wt.c.measurable).comp measurable_fst).aestronglyMeasurable (.of_forall fun x => ?_)).congr (.of_forall fun x => ?_)
  --> x : Space × Space  ⊢ ‖f x.1 / Wt.w x.1‖ ≤ C
  · simpa [abs_of_pos (Wt.p x.1),div_le_iff₀ (Wt.p x.1)] using k x.1
  --> x : Space × Space  ⊢ (fun x => f x.1 / Wt.w x.1 * (1 / ‖x.1 - id x.2‖ * Wt.w x.1 * g x.2)) x = … x
  · have := Wt.p x.1; dsimp; /-> this : 0 < Wt.w x.1  ⊢ f x.1 / Wt.w x.1 * (1 / ‖x.1 - x.2‖ * Wt.w x.1 * g x.2) = 1 / ‖x.1 - x.2‖ * (f x.1 * g x.2) -/ field_simp
lemma eriI {a b c d} (a2:a ≤ 2) (b2:b ≤ 2) (c2:c ≤ 2) (d2:d ≤ 2) {p q:ℝ} (hp:0.01<p) (hq:0.01<q) (P Q) : HI volume (fun x:Space×Space => 1/‖x.1-x.2‖*(cg a b p P x.1*cg c d q Q x.2)) (eri a b c d p q ((P-Q)^2)) := by
  have p0 : 0<p := by linarith
  have q0 : 0<q := by linarith
  have f := cgN a b P hp; have g := cgN c d Q hq
  --> f : Nice (cg a b p P);  g : Nice (cg c d q Q)
  refine (cou (by fun_prop) (by have := f.1; have := g.1; fun_prop) ?_ (int2 f g) (r:=p*q/(p+q)) (by positivity) (fun t => (√(π/p)*√(π/q))^3*∑ k∈range (dg a c)×ˢrange (dg b d),co a c p q k.1*co b d p q k.2*(t^(2*(k.1+k.2))*exp (-(p*q/(p+q)*(P-Q)^2)*t^2))) fun t h => ?_).cg (fun _ => rfl) ?_
  --> ⊢ ∀ᵐ (x : Space × Space), 0 < ‖x.1 - x.2‖
  · exact (Measure.ae_prod_iff_ae_ae (measurableSet_lt (by fun_prop) (by fun_prop))).2 (.of_forall fun x => ((volume:Measure Space).ae_ne x).mono fun y h => norm_sub_pos_iff.2 h.symm)
  --> t : ℝ;  h : 0 < 1 - t ^ 2
  --> ⊢ ∫ (x : Space × Space), cg a b p P x.1 * cg c d q Q x.2 * rexp (-(p * q / (p + q) * t ^ 2 / (1 - t ^ 2)) * ‖x.1 - x.2‖ ^ 2) = √(1 - t ^ 2) ^ 3 * ((√(π / p) * √(π / q)) ^ 3 * ∑ k ∈ range (dg a c) ×ˢ range (dg b d), co a c p q k.1 * co b d p q k.2 * (t ^ (2 * (k.1 + k.2)) * rexp (-(p * q / (p + q) * (P - Q) ^ 2) * t ^ 2)))
  · refine (integral_prod_symm _ ((f.int.mul_prod g.int).mul_bdd (c:=1) (Continuous.aestronglyMeasurable (by fun_prop)) (.of_forall fun x => by rw [norm_of_nonneg (exp_pos _).le]; exact gs1 (by positivity) _ _))).trans ?_
    --> ⊢ ∫ (y : Space) (x : Space), cg a b p P (x, y).1 * cg c d q Q (x, y).2 * rexp (… * ‖(x, y).1 - (x, y).2‖ ^ 2) = …
    refine ((p3 fun j => g4 p0 q0 h (![0,0,P] j) (![0,0,Q] j) (m:=![a,b,0] j) (n:=![c,d,0] j) (by fin_cases j <;> simp [a2,b2]) (by fin_cases j <;> simp [c2,d2]) (by fin_cases j <;> simp)).cg (fun y => ?_) ?_).2
    --> y : Space
    --> ⊢ ∏ k, y.ofLp k ^ ![c, d, 0] k * rexp (-q * (y.ofLp k - ![0, 0, Q] k) ^ 2) * I1 (![a, b, 0] k) p (![0, 0, P] k) … (y.ofLp k) = ∫ (x : Space), cg a b p P (x, y).1 * cg c d q Q (x, y).2 * rexp (-(p * q / (p + q) * t ^ 2 / (1 - t ^ 2)) * ‖(x, y).1 - (x, y).2‖ ^ 2)
    · rw [prod_mul_distrib,←cgp,←(cgI a2 b2 (by positivity) P y).2,←integral_const_mul]; congr 1; funext x; simp only [gs]; /-> x : Space  ⊢ cg c d q Q y * (cg a b p P x * rexp (… * ‖x - y‖ ^ 2)) = cg a b p P x * cg c d q Q y * rexp (-(p * q / (p + q) * t ^ 2 / (1 - t ^ 2)) * ‖x - y‖ ^ 2) -/ ring
    --> ⊢ ∏ k, √(π / p) * √(π / q) * √(1 - t ^ 2) * rexp (-(p * q / (p + q) * (![0, 0, P] k - ![0, 0, Q] k) ^ 2) * t ^ 2) * ∑ k_1 ∈ range (dg (![a, b, 0] k) (![c, d, 0] k)), co (![a, b, 0] k) (![c, d, 0] k) p q k_1 * t ^ (2 * k_1) = …
    · generalize √(π/p)*√(π/q)=A; rw [sum_product_right]; simp [Fin.prod_univ_three,show dg 0 0=1 from rfl,show co 0 0 p q 0=1 by norm_num [co],mul_sum,sum_mul]; /-> A : ℝ  ⊢ ∑ x ∈ range (dg b d), ∑ i ∈ range (dg a c), A * √(1 - t ^ 2) * (co a c p q i * t ^ (2 * i)) * (A * √(1 - t ^ 2) * (co b d p q x * t ^ (2 * x))) * (A * √(1 - t ^ 2) * rexp (-(p * q / (p + q) * (P - Q) ^ 2 * t ^ 2))) = ∑ x ∈ range (dg b d), ∑ i ∈ range (dg a c), √(1 - t ^ 2) ^ 3 * (A ^ 3 * (co a c p q i * co b d p q x * (t ^ (2 * (i + x)) * rexp (-(p * q / (p + q) * (P - Q) ^ 2 * t ^ 2))))) -/ exact sum_congr rfl fun _ _ => sum_congr rfl fun _ _ => by ring
  --> ⊢ 2 / √π * √(p * q / (p + q)) * ∫ (t : ℝ) in 0..1, (√(π / p) * √(π / q)) ^ 3 * ∑ k ∈ range (dg a c) ×ˢ range (dg b d), co a c p q k.1 * co b d p q k.2 * (t ^ (2 * (k.1 + k.2)) * rexp (-(p * q / (p + q) * (P - Q) ^ 2) * t ^ 2)) = eri a b c d p q ((P - Q) ^ 2)
  · rw [intervalIntegral.integral_const_mul,intervalIntegral.integral_finset_sum fun _ _ => Continuous.intervalIntegrable (by fun_prop) _ _]
    --> ⊢ 2 / √π * √(p * q / (p + q)) * ((√(π / p) * √(π / q)) ^ 3 * ∑ i ∈ range (dg a c) ×ˢ range (dg b d), ∫ (x : ℝ) in 0..1, co a c p q i.1 * co b d p q i.2 * (x ^ (2 * (i.1 + i.2)) * rexp (-(p * q / (p + q) * (P - Q) ^ 2) * x ^ 2))) = eri a b c d p q ((P - Q) ^ 2)
    simp only [intervalIntegral.integral_const_mul,sum_product,eri,boys,mul_assoc]
def bf (p) := cg (tx 1 p) (tx 2 p) (ua p) (uz p)
section
variable (H:Facts) {p q:ℕ} (hp:p<60) (hq:q<60)
include H hp
lemma ut3 : ut p=0 ∨ ut p=1 ∨ ut p=2 := by have := (H.ua_ p hp).2; /-> this : ut p = if p < 40 then 0 else if p < 50 then 1 else 2 -/ grind
lemma ua0 : 0<ua p := by linarith [(H.ua_ p hp).1]
lemma bfl : bf p=fun x => (dl (ut p) 0+(1-dl (ut p) 0)*x (if ut p=1 then 0 else 1))*gs (ua p) !₂[0,0,uz p] x := by
  funext x; /-> x : Space  ⊢ bf p x = (dl (ut p) 0 + (1 - dl (ut p) 0) * x.ofLp (if ut p = 1 then 0 else 1)) * gs (ua p) !₂[0, 0, uz p] x -/ rcases ut3 H hp with h|h|h <;> simp [bf,cg,tx,dl,h]
lemma bfS : Sm (bf p) := by rw [bfl H hp]; /-> ⊢ Sm fun x => (dl (ut p) 0 + (1 - dl (ut p) 0) * x.ofLp (if ut p = 1 then 0 else 1)) * gs (ua p) !₂[0, 0, uz p] x -/ exact smlin (H.ua_ p hp).1 ..
include hq
lemma up1 : 0.01<up p q := by unfold up; /-> ⊢ 1e-2 < ua p + ua q -/ linarith [(H.ua_ p hp).1,ua0 H hq]
lemma gsu (x) : gs (ua p) !₂[0,0,uz p] x*gs (ua q) !₂[0,0,uz q] x=uK p q*gs (up p q) !₂[0,0,uP p q] x := by
  rw [gsm (add_pos (ua0 H hp) (ua0 H hq)),nsq]; congr 1; /-> ⊢ rexp (-(ua p * ua q / (ua p + ua q)) * ((!₂[0, 0, uz p] - !₂[0, 0, uz q]).ofLp 0 ^ 2 + (!₂[0, 0, uz p] - !₂[0, 0, uz q]).ofLp 1 ^ 2 + (!₂[0, 0, uz p] - !₂[0, 0, uz q]).ofLp 2 ^ 2)) = uK p q -/ simp [uK]
  --> ⊢ gs (ua p + ua q) (mid (ua p) (ua q) !₂[0, 0, uz p] !₂[0, 0, uz q]) x = gs (up p q) !₂[0, 0, uP p q] x
  congr 1; ext k; fin_cases k <;> simp [mid,uP]; /-> ⊢ (ua p + ua q)⁻¹ * (ua p * uz p) + (ua p + ua q)⁻¹ * (ua q * uz q) = (ua p * uz p + ua q * uz q) / (ua p + ua q) -/ ring
lemma bfm (x) : bf p x*bf q x=uK p q*cg (tx 1 p+tx 1 q) (tx 2 p+tx 2 q) (up p q) (uP p q) x := by
  unfold bf cg; rw [mul_mul_mul_comm,gsu H hp hq]; /-> ⊢ x.ofLp 0 ^ tx 1 p * x.ofLp 1 ^ tx 2 p * (x.ofLp 0 ^ tx 1 q * x.ofLp 1 ^ tx 2 q) * (uK p q * gs (up p q) !₂[0, 0, uP p q] x) = uK p q * (x.ofLp 0 ^ (tx 1 p + tx 1 q) * x.ofLp 1 ^ (tx 2 p + tx 2 q) * gs (up p q) !₂[0, 0, uP p q] x) -/ ring
omit H hp hq in
lemma tx2 (k p q) : tx k p+tx k q ≤ 2 := by unfold tx; /-> ⊢ ((if ut p = k then 1 else 0) + if ut q = k then 1 else 0) ≤ 2 -/ grind
lemma uSI : HI volume (fun x => bf p x*bf q x) (uS p q) := by
  refine ((cgI (tx2 1 p q) (tx2 2 p q) (p:=up p q) (s:=0) (by linarith [up1 H hp hq]) (uP p q) 0).mul (uK p q)).cg (fun x => by simp [bfm H hp hq,gs]) ?_
  --> ⊢ uK p q * ∏ k, I1 (![tx 1 p + tx 1 q, tx 2 p + tx 2 q, 0] k) (up p q) (![0, 0, uP p q] k) 0 (WithLp.ofLp 0 k) = uS p q
  simp only [I1,uS,add_zero]; generalize √(π/up p q)=A
  --> A : ℝ
  --> ⊢ uK p q * ∏ k, A * rexp (-(up p q * 0 / up p q) * (WithLp.ofLp 0 k - ![0, 0, uP p q] k) ^ 2) * (((up p q * ![0, 0, uP p q] k + 0 * WithLp.ofLp 0 k) / up p q) ^ … k + dl (![tx 1 p + tx 1 q, tx 2 p + tx 2 q, 0] k) 2 / (2 * up p q)) = if ut p = ut q then uK p q * A ^ 3 * if ut p = 0 then 1 else 1 / (2 * up p q) else 0
  rcases ut3 H hp with h|h|h <;> rcases ut3 H hq with k|k|k <;> simp [Fin.prod_univ_three,tx,dl,h,k,-mul_eq_mul_left_iff] <;> ring
lemma uVI (n) : HI volume (fun x => 1/‖x-NC n‖*(bf p x*bf q x)) (uV p q (nz n)) := by
  have u : 0<up p q := by linarith [up1 H hp hq]
  have f := (bfS H hp).n.mul (bfS H hq).n
  --> f : Nice fun x => bf p x * bf q x
  let E (k:ℕ) (t:ℝ) := t^(2*k)*exp (-(up p q*(uP p q-nz n)^2)*t^2)
  refine (cou (by fun_prop) f.1.measurable (((volume:Measure Space).ae_ne (NC n)).mono fun _ => norm_sub_pos_iff.2) ((potC 1 _).int f) u (fun t => uS p q*(E 0 t-(1-dl (ut p) 0)*E 1 t)) fun t c => ?_).cg (fun _ => rfl) ?_
  --> t : ℝ;  c : 0 < 1 - t ^ 2
  --> ⊢ ∫ (x : Space), bf p x * bf q x * rexp (-(up p q * t ^ 2 / (1 - t ^ 2)) * ‖x - NC n‖ ^ 2) = √(1 - t ^ 2) ^ 3 * (uS p q * (E 0 t - (1 - dl (ut p) 0) * E 1 t))
  · refine (((cgI (tx2 1 p q) (tx2 2 p q) (p:=up p q) (s:=up p q*t^2/(1-t^2)) (by positivity) (uP p q) (NC n)).mul (uK p q)).cg (fun x => by rw [bfm H hp hq,gs,mul_assoc]) ?_).2
    --> ⊢ uK p q * ∏ k, I1 (![tx 1 p + tx 1 q, tx 2 p + tx 2 q, 0] k) (up p q) (![0, 0, uP p q] k) (up p q * t ^ 2 / (1 - t ^ 2)) ((NC n).ofLp k) = …
    have a : up p q+up p q*t^2/(1-t^2)=up p q/(1-t^2) := by field_simp; /-> ⊢ 1 - t ^ 2 + t ^ 2 = 1 -/ ring
    have b : √(π/(up p q/(1-t^2)))=√(π/up p q)*√(1-t^2) := by rw [←sqrt_mul (by positivity)]; congr 1; /-> ⊢ π / (up p q / (1 - t ^ 2)) = π / up p q * (1 - t ^ 2) -/ field_simp
    have d : up p q*(up p q*t^2/(1-t^2))/(up p q/(1-t^2))=up p q*t^2 := by field_simp
    simp only [I1,uS,a,b,d,E]; generalize √(π/up p q)=A; generalize √(1-t^2)=B
    --> A B : ℝ  ⊢ (long)
    rcases ut3 H hp with h|h|h <;> rcases ut3 H hq with k|k|k <;> simp [Fin.prod_univ_three,tx,dl,h,k,NC,sub_sq_comm (nz n)] <;> field_simp
  --> ⊢ 2 / √π * √(up p q) * ∫ (t : ℝ) in 0..1, uS p q * (E 0 t - (1 - dl (ut p) 0) * E 1 t) = uV p q (nz n)
  · rw [intervalIntegral.integral_const_mul,intervalIntegral.integral_sub (Continuous.intervalIntegrable (by fun_prop) _ _) (Continuous.intervalIntegrable (by fun_prop) _ _),intervalIntegral.integral_const_mul]
    --> ⊢ 2 / √π * √(up p q) * (uS p q * ((∫ (x : ℝ) in 0..1, E 0 x) - (1 - dl (ut p) 0) * ∫ (x : ℝ) in 0..1, E 1 x)) = uV p q (nz n)
    simp only [E,←boys.eq_1,uS,uV,dl]; rw [pow_succ √_ 2,sq_sqrt (by positivity),sqrt_div pi_pos.le]
    split_ifs <;> field_simp <;> ring
lemma uTI : HI volume (gd (bf p) (bf q)) (2*uT p q) := by
  have a := ua0 H hp; have b := ua0 H hq
  --> a : 0 < ua p;  b : 0 < ua q
  have u : 0<up p q+0 := by unfold up; /-> ⊢ 0 < ua p + ua q + 0 -/ positivity
  let Z (z:ℝ) (j:Fin 3) := ![0,0,z] j
  let e (p) (j:Fin 3) := dl (ut p) (j.1+1)
  let A (p) (k j:Fin 3) := if j=k then e p j+2*ua p*Z (uz p) j else 1-e p j
  let B (p) (k j:Fin 3) := if j=k then -2*ua p*(1-e p j) else e p j
  let C (p) (k j:Fin 3) := if j=k then -2*ua p*e p j else 0
  have D {p} (hp:p<60) (x k) : fderiv ℝ (bf p) x (ee k)=(∏ j,(A p k j+B p k j*x j+C p k j*x j^2))*gs (ua p) !₂[0,0,uz p] x := by
    rw [bfl H hp,dlin,Fin.prod_univ_three]; congr 1
    rcases ut3 H hp with h|h|h <;> fin_cases k <;> simp [A,B,C,e,Z,dl,h,ee,-mul_eq_mul_left_iff] <;> ring
  refine ((HI.sum univ fun k _ => p3 fun j => (g2 u (Z (uP p q) j) 0 (A p k j*A q k j) (A p k j*B q k j+B p k j*A q k j) (A p k j*C q k j+B p k j*B q k j+C p k j*A q k j) (B p k j*C q k j+C p k j*B q k j) (C p k j*C q k j))).mul (uK p q)).cg (fun x => ?_) ?_
  --> x : Space
  --> ⊢ uK p q * ∑ i, ∏ k, (A p i k * A q i k + (A p i k * B q i k + B p i k * A q i k) * x.ofLp k + (A p i k * C q i k + B p i k * B q i k + C p i k * A q i k) * x.ofLp k ^ 2 + (B p i k * C q i k + C p i k * B q i k) * x.ofLp k ^ 3 + C p i k * C q i k * x.ofLp k ^ 4) * (rexp (-up p q * (x.ofLp k - Z (uP p q) k) ^ 2) * rexp (-0 * (x.ofLp k - 0) ^ 2)) = gd (bf p) (bf q) x
  · rw [gd,mul_sum]; refine sum_congr rfl fun _ _ => ?_; rw [D hp,D hq,mul_mul_mul_comm,gsu H hp hq,mul_left_comm,gsp,←prod_mul_distrib,←prod_mul_distrib]; congr 1
    --> x✝¹ : Fin 3;  x✝ : x✝¹ ∈ univ  ⊢ (long)
    refine prod_congr rfl fun j _ => ?_
    --> x✝¹ : x✝² ∈ univ;  j : Fin 3;  x✝ : j ∈ univ  ⊢ (long)
    simp only [neg_zero,zero_mul,exp_zero,Z]; ring
  --> ⊢ uK p q * ∑ i, ∏ k, √(π / (up p q + 0)) * rexp (-(up p q * 0 / (up p q + 0)) * (0 - Z (uP p q) k) ^ 2) * mom (A p i k * A q i k) (A p i k * B q i k + B p i k * A q i k) (A p i k * C q i k + B p i k * B q i k + C p i k * A q i k) (B p i k * C q i k + C p i k * B q i k) (C p i k * C q i k) ((up p q * Z (uP p q) k + 0 * 0) / (up p q + 0)) (1 / (2 * (up p q + 0))) = 2 * uT p q
  · simp only [uT,uS,add_zero,Fin.sum_univ_three,Fin.prod_univ_three]; generalize √(π/up p q)=S
    --> S : ℝ  ⊢ (long)
    rcases ut3 H hp with h|h|h <;> rcases ut3 H hq with k|k|k <;> simp [A,B,C,e,Z,dl,h,k,mom,up,uP,show (3.0:ℝ)=3 by norm_num,show (5.0:ℝ)=5 by norm_num] <;> field_simp <;> ring
lemma uGI {r s} (hr:r<60) (hs:s<60) : HI volume (fun x:Space×Space => 1/‖x.1-x.2‖*((bf p x.1*bf q x.1)*(bf r x.2*bf s x.2))) (uG p q r s) :=
  ((eriI (tx2 1 p q) (tx2 2 p q) (tx2 1 r s) (tx2 2 r s) (up1 H hp hq) (up1 H hr hs) (uP p q) (uP r s)).mul (uK p q*uK r s)).cg (fun x => by rw [bfm H hp hq,bfm H hr hs]; ring) rfl
end
end
section
set_option maxHeartbeats 1000000
noncomputable section
open MeasureTheory Real Finset Function Numerics
def CI (G:ℝ → Cf → ℝ) := ∃ e:ℝ → ℝ,Continuous e ∧ ∀ t,HI volume (G t) (e t)
lemma CI.add {F G} (h:CI F) (k:CI G) : CI fun t x => F t x+G t x := by
  obtain ⟨e,a,b⟩ := h; obtain ⟨f,c,d⟩ := k; /-> e : ℝ → ℝ;  a : Continuous e;  b : ∀ (t : ℝ), HI volume (F t) (e t);  f : ℝ → ℝ;  c : Continuous f;  d : ∀ (t : ℝ), HI volume (G t) (f t) -/ exact ⟨_,a.add c,fun t => (b t).add (d t)⟩
lemma CI.sum {ι:Type} [Fintype ι] {F:ι → ℝ → Cf → ℝ} (h:∀ i,CI (F i)) : CI fun t x => ∑ i,F i t x := by
  choose e a b using h; /-> e : ι → ℝ → ℝ;  a : ∀ (i : ι), Continuous (e i);  b : ∀ (i : ι) (t : ℝ), HI volume (F i t) (e i t) -/ exact ⟨_,continuous_finset_sum univ fun i _ => a i,fun t => HI.sum _ fun i _ => b i t⟩
lemma CI.cg {F G} (h:CI F) (k:∀ t x,F t x=G t x) : CI G := by rwa [←funext₂ k]
lemma CIb {u f:Cf → ℝ} (c:Continuous u) (k:HasCompactSupport u) (i:Integrable f) (n:ℕ) : CI fun t x => t^n*(u (t•x)*f x) := by
  obtain ⟨C,b⟩ := k.exists_bound_of_continuous c
  --> C : ℝ;  b : ∀ (x : Cf), ‖u x‖ ≤ C
  have I (t:ℝ) : Integrable fun x => u (t•x)*f x := i.bdd_mul (Continuous.aestronglyMeasurable (by fun_prop)) (.of_forall fun _ => b _)
  exact ⟨_,(continuous_pow n).mul (continuous_of_dominated (fun t => (I t).1) (fun t => .of_forall fun x => by rw [norm_mul]; exact mul_le_mul_of_nonneg_right (b _) (norm_nonneg _)) (i.norm.const_mul C) (.of_forall fun x => by fun_prop)),fun t => (I t).hi.mul _⟩
lemma cut {F:Cf → ℝ} (s:Sm F) (a:states.Allowed F) {B:ℝ} (p:0<∫ x,F x^2) (l:states.energy F<B*∫ x,F x^2) : ∃ G,states.IsState G ∧ states.energy G<B := by
  obtain ⟨u,c,k,u0,iv⟩ : ∃ u:Cf → ℝ,ContDiff ℝ (⊤:ℕ∞) u ∧ HasCompactSupport u ∧ u 0=1 ∧ ∀ x y,∑ i,‖x i‖^2=∑ i,‖y i‖^2 → u x=u y := by
    refine ⟨fun x => smoothTransition (1-∑ i,‖x i‖^2),smoothTransition.contDiff.comp (contDiff_const.sub (.sum fun i _ => (contDiff_apply ℝ Space i).norm_sq ℝ)),.intro (isCompact_closedBall 0 1) fun x h => smoothTransition.zero_of_nonpos ?_,by simp,fun x y h => by simp only [h]⟩
    --> x : Cf;  h : x ∉ Metric.closedBall 0 1  ⊢ 1 - ∑ i, ‖x i‖ ^ 2 ≤ 0
    contrapose! h; rw [mem_closedBall_zero_iff,pi_norm_le_iff_of_nonneg zero_le_one]; intro i
    --> h : 0 < 1 - ∑ i, ‖x i‖ ^ 2;  i : Fin 8  ⊢ ‖x i‖ ≤ 1
    nlinarith [single_le_sum (fun i _ => sq_nonneg ‖x i‖) (mem_univ i)]
  have uc := c.continuous
  --> uc : Continuous u
  have K (v) : CI fun t x => 1/2*(u (t•x)*fderiv ℝ F x v+F x*(t*fderiv ℝ u (t•x) v))^2 := by
    have d := ((smC c k).d v).1
    --> d : Continuous fun x => (fderiv ℝ u x) v
    exact (((CIb (uc.mul uc) k.mul_right ((s.d v).sq.cmul (1/2)).int 0).add (CIb (uc.mul d) k.mul_right ((s.d v).mul s.n).int 1)).add (CIb (d.mul d) (k.fderiv_apply ℝ v).mul_right (s.n.sq.cmul (1/2)).int 2)).cg fun t x => by simp only [Pi.mul_apply]; /-> t : ℝ;  x : Cf  ⊢ t ^ 0 * (u (t • x) * u (t • x) * (1 / 2 * (fderiv ℝ F x) v ^ 2)) + t ^ 1 * (u (t • x) * (fderiv ℝ u (t • x)) v * ((fderiv ℝ F x) v * F x)) + t ^ 2 * ((fderiv ℝ u (t • x)) v * (fderiv ℝ u (t • x)) v * (1 / 2 * F x ^ 2)) = … -/ ring
  obtain ⟨e,ec,E⟩ := (CI.sum fun i:Fin 8 => CI.sum fun k => K (Pi.single i (ee k))).add (CIb (uc.mul uc) k.mul_right (potP.int s.n.sq) 0)
  --> e : ℝ → ℝ;  ec : Continuous e
  --> E : ∀ (t : ℝ), HI volume ((fun t x => ∑ i, ∑ i_1, 1 / 2 * (u (t • x) * (fderiv ℝ F x) (Pi.single i (ee i_1)) + F x * (t * (fderiv ℝ u (t • x)) (Pi.single i (ee i_1)))) ^ 2 + t ^ 0 * ((u * u) (t • x) * (states.potential x * F x ^ 2))) t) (e t)
  obtain ⟨n,nc,N⟩ := CIb (uc.mul uc) k.mul_right s.n.sq.int 0
  --> n : ℝ → ℝ;  nc : Continuous n
  --> N : ∀ (t : ℝ), HI volume ((fun t x => t ^ 0 * ((u * u) (t • x) * F x ^ 2)) t) (n t)
  have e0 : states.energy F=e 0 := by rw [←(E 0).2]; /-> ⊢ states.energy F = ∫ (x : Cf), (fun t x => ∑ i, ∑ i_1, 1 / 2 * (u (t • x) * (fderiv ℝ F x) (Pi.single i (ee i_1)) + F x * (t * (fderiv ℝ u (t • x)) (Pi.single i (ee i_1)))) ^ 2 + t ^ 0 * ((u * u) (t • x) * (states.potential x * F x ^ 2))) 0 x -/ simp [Particles.energy,kinE,u0]
  have n0 : ∫ x,F x^2=n 0 := by rw [←(N 0).2]; /-> ⊢ ∫ (x : Cf), F x ^ 2 = ∫ (x : Cf), (fun t x => t ^ 0 * ((u * u) (t • x) * F x ^ 2)) 0 x -/ simp [u0]
  rw [n0] at p l; rw [e0] at l
  --> l : e 0 < B * n 0;  p : 0 < n 0
  obtain ⟨t,t0,p,l⟩ := ((continuousAt_const.eventually_lt nc.continuousAt p).and (ec.continuousAt.eventually_lt (nc.const_mul B).continuousAt l)).exists_gt
  --> t : ℝ;  t0 : 0 < t;  p : 0 < n t;  l : e t < B * n t
  obtain ⟨r,h⟩ : ∃ r:ℝ,r^2=(n t)⁻¹ := ⟨_,sq_sqrt (by positivity)⟩
  have sw (x:Cf) (σ:Equiv.Perm (Fin 8)) : u (t•(x∘σ))=u (t•x) := iv _ _ (Equiv.sum_comp σ fun i => ‖t•x i‖^2)
  have ro (g:Space → Space) (h:∀ y,‖g y‖^2=‖y‖^2) (x:Cf) : u (t•(g∘x))=u (t•x) := iv _ _ (by simp [norm_smul,mul_pow,h])
  refine ⟨fun x => r*(u (t•x)*F x),⟨by have := s.c; fun_prop,((k.comp_smul t0.ne').mul_right).mul_left,⟨fun i j b d x => ?_,fun j b x => ?_,fun θ x => ?_,fun x => ?_⟩,(((N t).mul (r^2)).cg (fun x => by simp only [Pi.mul_apply]; ring) (by rw [h]; field_simp)).2⟩,?_⟩
  --> i j : Fin 8;  b : i ≠ j;  d : ↑i < 5 ↔ ↑j < 5;  x : Fin 8 → Space
  --> ⊢ (fun x => r * (u (t • x) * F x)) (x ∘ ⇑(Equiv.swap i j)) = -(fun x => r * (u (t • x) * F x)) x
  · simp only [sw,a.1 i j b d]; /-> ⊢ r * (u (t • x) * -F x) = -(r * (u (t • x) * F x)) -/ ring
  --> j : Fin 8;  b : 5 ≤ ↑j;  x : Fin 8 → Space
  --> ⊢ (fun x => r * (u (t • x) * F x)) x = ∑ i with ↑i < 5, (fun x => r * (u (t • x) * F x)) (x ∘ ⇑(Equiv.swap i j))
  · simp only [sw,←mul_sum,←a.2.1 j b x]
  --> θ : ℝ;  x : Fin 8 → Space
  --> ⊢ (fun x => r * (u (t • x) * F x)) (rotateAboutZ θ ∘ x) + (fun x => r * (u (t • x) * F x)) (rotateAboutZ (-θ) ∘ x) = 2 * cos (↑0 * θ) * (fun x => r * (u (t • x) * F x)) x
  · have q (θ) := ro (rotateAboutZ θ) fun y => by simp only [nsq]; simp [rotateAboutZ]; /-> y : Space  ⊢ (cos θ * y.ofLp 0 - sin θ * y.ofLp 1) ^ 2 + (sin θ * y.ofLp 0 + cos θ * y.ofLp 1) ^ 2 = y.ofLp 0 ^ 2 + y.ofLp 1 ^ 2 -/ linear_combination (y 0^2+y 1^2)*sin_sq_add_cos_sq θ
    --> q : ∀ (θ : ℝ) (x : Cf), u (t • rotateAboutZ θ ∘ x) = u (t • x)
    simp only [q]; /-> ⊢ r * (u (t • x) * F (rotateAboutZ θ ∘ x)) + r * (u (t • x) * F (rotateAboutZ (-θ) ∘ x)) = 2 * cos (↑0 * θ) * (r * (u (t • x) * F x)) -/ linear_combination r*u (t•x)*a.2.2.1 θ x
  --> x : Fin 8 → Space
  --> ⊢ (fun x => r * (u (t • x) * F x)) ((fun r => !₂[r.ofLp 0, -r.ofLp 1, r.ofLp 2]) ∘ x) = 1 * (fun x => r * (u (t • x) * F x)) x
  · dsimp only; rw [ro _ (fun y => by simp only [nsq]; simp),a.2.2.2 x]; /-> ⊢ r * (u (t • x) * (1 * F x)) = 1 * (r * (u (t • x) * F x)) -/ ring
  --> ⊢ (states.energy fun x => r * (u (t • x) * F x)) < B
  · have D (x v) : fderiv ℝ (fun x => r*(u (t•x)*F x)) x v=r*(u (t•x)*fderiv ℝ F x v+F x*(t*fderiv ℝ u (t•x) v)) := by
      erw [((((c.differentiable (by simp) _).hasFDerivAt.comp x ((hasFDerivAt_id x).const_smul t)).mul (s.df x).hasFDerivAt).const_mul r).fderiv]; /-> ⊢ (r • ((u ∘ (t • id)) x • fderiv ℝ F x + F x • fderiv ℝ u ((t • id) x) ∘SL (t • ContinuousLinearMap.id ℝ Cf))) v = … -/ simp [mul_add]
    refine (((E t).mul (r^2)).cg (fun x => ?_) rfl).2.trans_lt (by rwa [h,inv_mul_lt_iff₀' p])
    --> x : Cf
    --> ⊢ r ^ 2 * (fun t x => ∑ i, ∑ i_1, 1 / 2 * (u (t • x) * (fderiv ℝ F x) (Pi.single i (ee i_1)) + F x * (t * (fderiv ℝ u (t • x)) (Pi.single i (ee i_1)))) ^ 2 + t ^ 0 * ((u * u) (t • x) * (states.potential x * F x ^ 2))) t x = kinetic states.mass (fun x => r * (u (t • x) * F x)) x + states.potential x * (fun x => r * (u (t • x) * F x)) x ^ 2
    simp only [kinE,D,mul_pow,←mul_sum,Pi.mul_apply]; /-> ⊢ r ^ 2 * (1 / 2 * ∑ i, ∑ i_1, … + t ^ 0 * (u (t • x) * u (t • x) * (states.potential x * F x ^ 2))) = 1 / 2 * (r ^ 2 * ∑ i, ∑ i_1, (u (t • x) * (fderiv ℝ F x) (Pi.single i (ee i_1)) + F x * (t * (fderiv ℝ u (t • x)) (Pi.single i (ee i_1)))) ^ 2) + states.potential x * (r ^ 2 * (u (t • x) ^ 2 * F x ^ 2)) -/ ring
def ph (a) (x:Space) := ∑ p∈range 60,uC a p*bf p x
def TP (a:Fin 8 → ℕ) (x:Cf) := ∏ k,ph (a k) (x k)
lemma pI {n} {f:Fin n → Space → ℝ} {a:Fin n → ℝ} (h:∀ k,HI volume (f k) (a k)) : HI volume (fun x:Fin n → Space => ∏ k,f k (x k)) (∏ k,a k) := …  -- left out, as it's much like another proof
lemma insI {n} (i:Fin (n+1)) {F:(Fin (n+1) → Space) → ℝ} (h:Integrable F) : HI volume (fun z => ∫ y,F (Fin.insertNth i y z)) (∫ x,F x) := by
  have m := (volume_preserving_piFinSuccAbove (fun _ => Space) i).symm
  --> m : MeasurePreserving (⇑(MeasurableEquiv.piFinSuccAbove (fun x => Space) i).symm) volume volume
  have k := m.integrable_comp_of_integrable h
  --> k : Integrable (F ∘ ⇑(MeasurableEquiv.piFinSuccAbove (fun x => Space) i).symm) volume
  exact ⟨k.integral_prod_right,(integral_prod_symm _ k).symm.trans (m.integral_comp' F)⟩
lemma po1 (i:Fin 8) (f:Fin 8 → ℝ) : ∏ k,f k=f i*∏ k,if k=i then 1 else f k := by simp [Fin.prod_univ_succAbove _ i]
lemma pI1 {f:Fin 8 → Space → ℝ} {a:Fin 8 → ℝ} (h:∀ k,HI volume (f k) (a k)) (i) {g:Space → ℝ} {b} (l:HI volume g b) : HI volume (fun x:Cf => g (x i)*∏ k,if k=i then 1 else f k (x k)) (b*∏ k,if k=i then 1 else a k) := by
  simpa [Fin.prod_univ_succAbove _ i] using pI (f:=fun k => if k=i then g else f k) (a:=fun k => if k=i then b else a k) fun k => by split_ifs; /-> k : Fin 8;  h✝ : k = i  ⊢ HI volume g b -/ exacts [l,h k]
def eS (a b:Fin 8 → ℕ) := ∏ k,oS (a k) (b k)
def eH (a b:Fin 8 → ℕ) (i) := oH (a i) (b i)*∏ k,if k=i then 1 else oS (a k) (b k)
def eG (a b:Fin 8 → ℕ) (i j) := oG (a i) (b i) (a j) (b j)*∏ k,if k=i ∨ k=j then 1 else oS (a k) (b k)
def ED (F G:Cf → ℝ) (x) := (∑ i,∑ k,1/2*(fderiv ℝ F x (Pi.single i (ee k))*fderiv ℝ G x (Pi.single i (ee k))))+(states.potential x-14/2.874)*(F x*G x)
section
variable (H:Facts)
include H
lemma phS (a) : Sm (ph a) := .sum _ _ fun _ h => bfS H (mr h)
lemma oSI (a b) : HI volume (fun x => ph a x*ph b x) (oS a b) := .bil _ _ _ _ fun _ h _ k => uSI H (mr h) (mr k)
lemma oHI (a b) : HI volume (fun x => 1/2*gd (ph a) (ph b) x-(7/‖x-NC 0‖+2/‖x-NC 1‖)*(ph a x*ph b x)) (oH a b) := by
  refine (HI.sum (range 60) fun p h => HI.sum (range 60) fun q k => ((((uTI H (mr h) (mr k)).mul (1/2)).sub ((uVI H (mr h) (mr k) 0).mul 7)).sub ((uVI H (mr h) (mr k) 1).mul 2)).mul (uC a p*uC b q)).cg (fun x => ?_) (by simp [oH,uH])
  --> x : Space
  --> ⊢ ∑ i ∈ range 60, ∑ i_1 ∈ range 60, uC a i * uC b i_1 * (1 / 2 * gd (bf i) (bf i_1) x - 7 * (1 / ‖x - NC 0‖ * (bf i x * bf i_1 x)) - 2 * (1 / ‖x - NC 1‖ * (bf i x * bf i_1 x))) = …
  unfold gd ph; simp only [dsum (range 60) _ fun _ h => bfS H (mr h),Fin.sum_univ_three,sum_mul_sum]
  simp only [←sum_add_distrib,mul_sum,←sum_sub_distrib]; sc; /-> x✝² : x✝³ ∈ range 60;  x✝ : x✝¹ ∈ range 60  ⊢ (long) -/ ring
lemma oGI (a b c d) : HI volume (fun x:Space×Space => 1/‖x.1-x.2‖*((ph a x.1*ph b x.1)*(ph c x.2*ph d x.2))) (oG a b c d) := by
  refine (HI.sum (range 60) fun p h => HI.sum (range 60) fun q k => (HI.sum (range 60) fun r l => HI.sum (range 60) fun s m => (uGI H (mr h) (mr k) (mr l) (mr m)).mul (uC c r*uC d s)).mul (uC a p*uC b q)).cg (fun x => ?_) rfl
  --> x : Space × Space
  --> ⊢ ∑ i ∈ range 60, ∑ i_1 ∈ range 60, uC a i * uC b i_1 * ∑ i_2 ∈ range 60, ∑ i_3 ∈ range 60, uC c i_2 * uC d i_3 * (1 / ‖x.1 - x.2‖ * (bf i x.1 * bf i_1 x.1 * (bf i_2 x.2 * bf i_3 x.2))) = …
  unfold ph; rw [sum_mul_sum (range 60) (range 60) fun p => uC a p*_,sum_mul_sum (range 60) (range 60) fun p => uC c p*_]; simp only [sum_mul]; simp only [mul_sum]; sc; /-> x✝⁶ : x✝⁷ ∈ range 60;  x✝⁴ : x✝⁵ ∈ range 60;  x✝² : x✝³ ∈ range 60;  x✝ : x✝¹ ∈ range 60  ⊢ uC a x✝⁷ * uC b x✝⁵ * (uC c x✝³ * uC d x✝¹ * (1 / ‖x.1 - x.2‖ * (bf x✝⁷ x.1 * bf x✝⁵ x.1 * (bf x✝³ x.2 * bf x✝¹ x.2)))) = 1 / ‖x.1 - x.2‖ * (uC a x✝⁷ * bf x✝⁷ x.1 * (uC b x✝⁵ * bf x✝⁵ x.1) * (uC c x✝³ * bf x✝³ x.2 * (uC d x✝¹ * bf x✝¹ x.2))) -/ ring
lemma oGs (a b c d) : oG a b c d=oG c d a b := by
  rw [←(oGI H ..).2,←(oGI H ..).2]; refine (integral_prod_swap _).symm.trans (integral_congr_ae (.of_forall fun x => ?_)); dsimp; rw [norm_sub_rev]; /-> x : Space × Space  ⊢ 1 / ‖x.1 - x.2‖ * (ph a x.2 * ph b x.2 * (ph c x.1 * ph d x.1)) = 1 / ‖x.1 - x.2‖ * (ph c x.1 * ph d x.1 * (ph a x.2 * ph b x.2)) -/ ring
lemma oSo {a b} (h:a<12) (k:b<12) (n:a≠b) : oS a b=0 := by
  have sy (a b) : oS a b=oS b a := by simp only [←(oSI H _ _).2,mul_comm]
  suffices ∀ a<12,∀ b<a,oS a b=0 by rcases n.lt_or_gt with l|l; rw [sy,this b k a l]; /-> this : ∀ a < 12, ∀ b < a, oS a b = 0;  l : b < a -/ exact this a h b l
  intro a; induction a using Nat.strong_induction_on with | _ a ih =>
  --> h : a✝ < 12;  n : a✝ ≠ b;  ih : ∀ m < a, m < 12 → ∀ b < m, oS m b = 0  ⊢ a < 12 → ∀ b < a, oS a b = 0
  intro h b l
  --> k : b✝ < 12;  n : a✝ ≠ b✝;  h : a < 12;  l : b < a
  let R (b) := ∑ q∈range 60,∑ r∈range 60,ur a q*uC b r*uS q r
  have e (p) : uC a p=ur a p-∑ c∈range a,R c/oS c c*uC c p := by rw [uC]; /-> ⊢ ur a p - ∑ b ∈ range a, ((∑ q ∈ range 60, ∑ r ∈ range 60, ur a q * uC b r * uS q r) / ∑ q ∈ range 60, ∑ r ∈ range 60, uC b q * uC b r * uS q r) * uC b p = … -/ rfl
  have : oS a b=R b-∑ c∈range a,R c/oS c c*∑ p∈range 60,∑ q∈range 60,uC c p*uC b q*uS p q := by
    rw [oS]; simp only [e,sub_mul,sum_sub_distrib]; refine congrArg (R b-·) ?_
    --> ⊢ ∑ x ∈ range 60, ∑ x_1 ∈ range 60, (∑ c ∈ range a, R c / oS c c * uC c x) * uC b x_1 * uS x x_1 = …
    simp only [sum_mul,mul_sum,sum_comm (s:=range 60) (t:=range a),mul_assoc]
  simp only [←oS.eq_1] at this
  --> this : oS a b = R b - ∑ x ∈ range a, R x / oS x x * oS x b
  rw [this,sum_eq_single_of_mem b (mem_range.2 l),div_mul_cancel₀ _ (H.uo_.2 b (by omega)).ne',sub_self]
  --> ⊢ ∀ b_1 ∈ range a, b_1 ≠ b → R b_1 / oS b_1 b_1 * oS b_1 b = 0
  intro c m n; have m := mr m; apply mul_eq_zero_of_right
  --> c : ℕ;  m✝ : c ∈ range a;  n : c ≠ b;  m : c < a  ⊢ oS c b = 0
  rcases n.lt_or_gt with u|u; rw [sy,ih b l (by omega) c u]; /-> u : b < c -/ exact ih c m (by omega) b u
lemma TPd (a x v) : fderiv ℝ (TP a) x v=∑ i,fderiv ℝ (ph (a i)) (x i) (v i)*∏ k,if k=i then 1 else ph (a k) (x k) := by
  erw [(HasFDerivAt.finset_prod (u:=univ) fun i _ => ((phS H (a i)).df (x i)).hasFDerivAt.comp x (hasFDerivAt_apply (𝕜:=ℝ) i x)).fderiv]
  --> ⊢ (∑ i, (∏ j ∈ univ.erase i, (ph (a j) ∘ fun f => f j) x) • fderiv ℝ (ph (a i)) (x i) ∘SL ContinuousLinearMap.proj i) v = …
  simp [prod_ite,filter_ne',mul_comm]
lemma TPS (a) : Sm (TP a) := by
  refine ⟨contDiff_prod fun i _ => (phS H _).c.comp (contDiff_apply ℝ Space i),.prod fun _ => (phS H _).n,fun v => ?_⟩
  --> v : Cf  ⊢ Nice fun x => (fderiv ℝ (TP a) x) v
  simp only [TPd H]; refine .sum _ fun i _ => ?_
  --> i : Fin 8;  x✝ : i ∈ univ
  --> ⊢ Nice fun x => (fderiv ℝ (ph (a i)) (x i)) (v i) * ∏ k, if k = i then 1 else ph (a k) (x k)
  simpa [Fin.prod_univ_succAbove _ i] using Nice.prod (f:=fun k => if k=i then fun y => fderiv ℝ (ph (a i)) y (v i) else ph (a k)) fun k => by split_ifs; /-> k : Fin 8;  h✝ : k = i  ⊢ Nice fun y => (fderiv ℝ (ph (a i)) y) (v i) -/ exacts [(phS H _).d _,(phS H _).n]
lemma eSI (a b) : HI volume (fun x => TP a x*TP b x) (eS a b) := (pI fun k => oSI H (a k) (b k)).cg (fun _ => prod_mul_distrib) rfl
lemma eGI (a b) {i j} (h:j≠i) : HI volume (fun x:Cf => 1/‖x i-x j‖*(TP a x*TP b x)) (eG a b i j) := by
  have I := (pot2 h).int ((TPS H a).n.mul (TPS H b).n)
  --> I : Integrable (fun x => 1 / ‖x i - x j‖ * (TP a x * TP b x)) volume
  obtain ⟨j,rfl⟩ := Fin.exists_succAbove_eq h
  --> j : Fin 7;  h : i.succAbove j ≠ i
  --> I : Integrable (fun x => 1 / ‖x i - x (i.succAbove j)‖ * (TP a x * TP b x)) volume
  --> ⊢ HI volume (fun x => 1 / ‖x i - x (i.succAbove j)‖ * (TP a x * TP b x)) (eG a b i (i.succAbove j))
  refine ⟨I,?_⟩
  --> ⊢ ∫ (x : Cf), 1 / ‖x i - x (i.succAbove j)‖ * (TP a x * TP b x) = eG a b i (i.succAbove j)
  rw [←(insI i I).2,←(insI j (insI i I).1).2]
  --> ⊢ ∫ (x : Fin 6 → Space) (y : Space) (y_1 : Space), 1 / ‖i.insertNth y_1 (j.insertNth y x) i - i.insertNth y_1 (j.insertNth y x) (i.succAbove j)‖ * (TP a (i.insertNth y_1 (j.insertNth y x)) * TP b (i.insertNth y_1 (j.insertNth y x))) = eG a b i (i.succAbove j)
  have G := oGI H (a i) (b i) (a (i.succAbove j)) (b (i.succAbove j))
  --> G : HI volume (fun x => 1 / ‖x.1 - x.2‖ * (ph (a i) x.1 * ph (b i) x.1 * (ph (a (i.succAbove j)) x.2 * ph (b (i.succAbove j)) x.2))) (oG (a i) (b i) (a (i.succAbove j)) (b (i.succAbove j)))
  refine (((pI fun k => oSI H (a (i.succAbove (j.succAbove k))) (b (i.succAbove (j.succAbove k)))).mul (oG (a i) (b i) (a (i.succAbove j)) (b (i.succAbove j)))).cg (fun z => ?_) ?_).2
  --> z : Fin 6 → Space
  --> ⊢ oG (a i) (b i) (a (i.succAbove j)) (b (i.succAbove j)) * ∏ k, ph (a (i.succAbove (j.succAbove k))) (z k) * ph (b (i.succAbove (j.succAbove k))) (z k) = ∫ (y : Space) (y_1 : Space), 1 / ‖i.insertNth y_1 (j.insertNth y z) i - i.insertNth y_1 (j.insertNth y z) (i.succAbove j)‖ * (TP a (i.insertNth y_1 (j.insertNth y z)) * TP b (i.insertNth y_1 (j.insertNth y z)))
  · rw [G.2.symm.trans (integral_prod_symm _ G.1)]; simp only [←integral_mul_const]; congr 1; funext y; congr 1; funext x
    --> y x : Space
    --> ⊢ 1 / ‖x - y‖ * (ph (a i) x * ph (b i) x * (ph (a (i.succAbove j)) y * ph (b (i.succAbove j)) y)) * … = 1 / ‖i.insertNth x (j.insertNth y z) i - i.insertNth x (j.insertNth y z) (i.succAbove j)‖ * (TP a (i.insertNth x (j.insertNth y z)) * TP b (i.insertNth x (j.insertNth y z)))
    simp only [TP,Fin.prod_univ_succAbove _ i,Fin.prod_univ_succAbove _ j,Fin.insertNth_apply_same,Fin.insertNth_apply_succAbove,prod_mul_distrib]; /-> ⊢ … * ((∏ x, ph (a (i.succAbove (j.succAbove x))) (z x)) * ∏ x, ph (b (i.succAbove (j.succAbove x))) (z x)) = 1 / ‖x - y‖ * (ph (a i) x * (ph (a (i.succAbove j)) y * ∏ x, ph (a (i.succAbove (j.succAbove x))) (z x)) * (ph (b i) x * (ph (b (i.succAbove j)) y * ∏ x, ph (b (i.succAbove (j.succAbove x))) (z x)))) -/ ring
  --> ⊢ oG (a i) (b i) (a (i.succAbove j)) (b (i.succAbove j)) * ∏ k, oS (a (i.succAbove (j.succAbove k))) (b (i.succAbove (j.succAbove k))) = eG a b i (i.succAbove j)
  · simp [eG,Fin.prod_univ_succAbove _ i,Fin.prod_univ_succAbove _ j]
lemma EDI (a b) : HI volume (ED (TP a) (TP b)) (∑ i,eH a b i+∑ i,∑ j∈Iio i,eG a b i j) := by
  refine ((HI.sum univ fun i _ => pI1 (fun k => oSI H (a k) (b k)) i (oHI H (a i) (b i))).add (HI.sum univ fun i _ => HI.sum (Iio i) fun j h => eGI H a b (mem_Iio.1 h).ne)).cg (fun x => ?_) rfl
  --> x : Cf
  --> ⊢ (∑ i, (1 / 2 * gd (ph (a i)) (ph (b i)) (x i) - (7 / ‖x i - NC 0‖ + 2 / ‖x i - NC 1‖) * (ph (a i) (x i) * ph (b i) (x i))) * ∏ k, if k = i then 1 else ph (a k) (x k) * ph (b k) (x k)) + ∑ i, ∑ i_1 < i, 1 / ‖x i - x i_1‖ * (TP a x * TP b x) = ED (TP a) (TP b) x
  rw [ED,potE,add_sub_cancel_right,sum_mul,←sum_add_distrib,←sum_add_distrib]; refine sum_congr rfl fun i _ => ?_
  --> i : Fin 8;  x✝ : i ∈ univ
  --> ⊢ (… * …) + … = ∑ k, 1 / 2 * ((fderiv ℝ (TP a) x) (Pi.single i (ee k)) * (fderiv ℝ (TP b) x) (Pi.single i (ee k))) + (∑ j < i, 1 / ‖x i - x j‖ - (7 / ‖x i - NC 0‖ + 2 / ‖x i - NC 1‖)) * (TP a x * TP b x)
  have D (a v) : fderiv ℝ (TP a) x (Pi.single i v)=fderiv ℝ (ph (a i)) (x i) v*∏ k,if k=i then 1 else ph (a k) (x k) := by
    rw [TPd H,Fintype.sum_eq_single i fun j h => by simp [h]]; /-> ⊢ ((fderiv ℝ (ph (a i)) (x i)) (Pi.single i v i) * …) = (fderiv ℝ (ph (a i)) (x i)) v * ∏ k, if k = i then 1 else ph (a k) (x k) -/ simp
  simp only [D,←sum_mul,gd,Fin.sum_univ_three]; simp only [TP,Fin.prod_univ_succAbove _ i,if_true,Fin.succAbove_ne,if_false,prod_mul_distrib]; ring
end
end
section
set_option maxHeartbeats 1000000
noncomputable section
open MeasureTheory Real Finset Function Numerics
abbrev Pm := Equiv.Perm (Fin 8)
def Gd (σ:Pm) := ∀ k,(σ k).1/5=k.1/5
open Classical in
def wg (σ:Pm) : ℝ := if Gd σ then ((Equiv.Perm.sign σ:ℤ):ℝ) else 0
lemma wgl {σ} (h:Gd σ) (τ) : wg (σ*τ)=wg σ*wg τ := by
  have : Gd (σ*τ) ↔ Gd τ := by simp only [Gd,Equiv.Perm.mul_apply,h _]
  by_cases t:Gd τ <;> simp [wg,this,h,t]
lemma wgr {σ} (h:Gd σ) (τ) : wg (τ*σ)=wg τ*wg σ := by
  have : Gd (τ*σ) ↔ Gd τ := σ.forall_congr fun k => by rw [h k]; /-> k : Fin 8  ⊢ ↑((τ * σ) k) / 5 = ↑k / 5 ↔ ↑(τ (σ k)) / 5 = ↑k / 5 -/ rfl
  by_cases t:Gd τ <;> simp [wg,this,h,t]
lemma gds {i j:Fin 8} (h:i.1/5=j.1/5) : Gd (Equiv.swap i j) := fun k => by rw [Equiv.swap_apply_def]; /-> ⊢ ↑(if k = i then j else if k = j then i else k) / 5 = ↑k / 5 -/ grind
lemma wgs {i j:Fin 8} (n:i≠j) : wg (Equiv.swap i j)=if i.1/5=j.1/5 then -1 else 0 := by
  split_ifs with h; simp [wg,gds h,n]; /-> h : ¬↑i / 5 = ↑j / 5  ⊢ wg (Equiv.swap i j) = 0 -/ exact if_neg fun k => h (by simpa using k j)
lemma wg1 : wg 1=1 := by simp [wg,Gd]
lemma ppm (σ:Pm) (i j) (h:∀ k,k≠i → k≠j → σ k=k) : σ=1 ∨ σ=Equiv.swap i j := by
  have a := h (σ i); have b := h (σ j); have c := σ.injective.eq_iff (a:=i) (b:=j)
  --> a : σ i ≠ i → σ i ≠ j → σ (σ i) = σ i;  b : σ j ≠ i → σ j ≠ j → σ (σ j) = σ j;  c : σ i = σ j ↔ i = j
  simp only [σ.injective.eq_iff] at a b
  --> a : σ i ≠ i → σ i ≠ j → σ i = i;  b : σ j ≠ i → σ j ≠ j → σ j = j
  by_cases e:σ i=i
  --> e : σ i = i
  · left; refine Equiv.ext fun k => ?_; have := h k; clear h; change σ k=k; /-> k : Fin 8;  this : k ≠ i → k ≠ j → σ k = k -/ grind
  --> e : ¬σ i = i
  · right; refine Equiv.ext fun k => ?_; have := h k; clear h; rw [Equiv.swap_apply_def]; /-> k : Fin 8;  this : k ≠ i → k ≠ j → σ k = k  ⊢ σ k = if k = i then j else if k = j then i else k -/ grind
lemma trp (K:Fin 8 → Fin 8 → ℝ) (h:∀ i j,K i j=K j i) (σ:Pm) : ∑ i,∑ j∈Iio i,K (σ i) (σ j)=∑ i,∑ j∈Iio i,K i j := by
  have a := tri (fun i j => K (σ i) (σ j)) fun _ _ => h _ _
  --> a : ∑ i, ∑ j, K (σ i) (σ j) = 2 * ∑ i, ∑ j < i, K (σ i) (σ j) + ∑ i, K (σ i) (σ i)
  simp only [Equiv.sum_comp σ (K _)] at a
  --> a : ∑ x, ∑ i, K (σ x) i = 2 * ∑ i, ∑ j < i, K (σ i) (σ j) + ∑ i, K (σ i) (σ i)
  linarith [tri K h,Equiv.sum_comp σ fun i => K i i,Equiv.sum_comp σ fun i => ∑ j,K i j]
def OC (c) (k:Fin 8) := oc c k
lemma TPp (a) (x:Cf) (i j) : TP a (x∘Equiv.swap i j)=TP (a∘Equiv.swap i j) x := by
  unfold TP; rw [←Equiv.prod_comp (Equiv.swap i j)]; /-> ⊢ ∏ i_1, ph (a ((Equiv.swap i j) i_1)) ((x ∘ ⇑(Equiv.swap i j)) ((Equiv.swap i j) i_1)) = ∏ k, ph ((a ∘ ⇑(Equiv.swap i j)) k) (x k) -/ simp
section
variable [FP:Fintype Pm]
def AS (a:Fin 8 → ℕ) (x) := ∑ σ:Pm,wg σ*TP (a∘σ) x
def PS (x) := ∑ c∈range 32,uc (c/2)*AS (OC c) x
lemma dbl (e:(Fin 8 → ℕ) → (Fin 8 → ℕ) → ℝ) (h:∀ a b (σ:Pm),e (a∘σ) (b∘σ)=e a b) (a b:Fin 8 → ℕ) : ∑ σ:Pm,∑ τ:Pm,wg σ*wg τ*e (a∘σ) (b∘τ)=(∑ σ,wg σ^2)*∑ τ:Pm,wg τ*e a (b∘τ) := by
  rw [sum_mul_sum]; refine sum_congr rfl fun σ _ => ?_
  --> σ : Pm;  x✝ : σ ∈ univ
  --> ⊢ ∑ τ, wg σ * wg τ * e (a ∘ ⇑σ) (b ∘ ⇑τ) = ∑ j, wg σ ^ 2 * (wg j * e a (b ∘ ⇑j))
  by_cases g:Gd σ; swap; /-> g : ¬Gd σ -/ simp [show wg σ=0 from if_neg g]
  --> g : Gd σ
  rw [←Equiv.sum_comp (Equiv.mulRight σ)]; refine sum_congr rfl fun τ _ => ?_
  --> τ : Pm;  x✝ : τ ∈ univ
  --> ⊢ wg σ * wg ((Equiv.mulRight σ) τ) * e (a ∘ ⇑σ) (b ∘ ⇑((Equiv.mulRight σ) τ)) = wg σ ^ 2 * (wg τ * e a (b ∘ ⇑τ))
  simp only [Equiv.coe_mulRight,wgr g,Equiv.Perm.coe_mul,←comp_assoc,h]; /-> ⊢ wg σ * (wg τ * wg σ) * e a (b ∘ ⇑τ) = wg σ ^ 2 * (wg τ * e a (b ∘ ⇑τ)) -/ ring
lemma ASp (a) : Pauli 5 (AS a) := fun i j n h x => by
  --> ⊢ AS a (x ∘ ⇑(Equiv.swap i j)) = -AS a x
  have e : i.1/5=j.1/5 := by omega
  unfold AS; rw [←Equiv.sum_comp (Equiv.mulRight (Equiv.swap i j))]; simp only [TPp]; /-> ⊢ ∑ x_1, wg ((Equiv.mulRight (Equiv.swap i j)) x_1) * TP ((a ∘ ⇑((Equiv.mulRight (Equiv.swap i j)) x_1)) ∘ ⇑(Equiv.swap i j)) x = -∑ σ, wg σ * TP (a ∘ ⇑σ) x -/ simp [wgr (gds e),wgs n,e,comp_def]
lemma ASs (c) : PureSpin 5 (AS (OC c)) := fun j h x => by
  --> ⊢ AS (OC c) x = ∑ i with ↑i < 5, AS (OC c) (x ∘ ⇑(Equiv.swap i j))
  have a (σ:Pm) : ∑ i:Fin 8 with i.1<5,wg σ*TP (OC c∘σ) (x∘Equiv.swap i j)=∑ n,∑ m:Fin 8 with m.1<5,if σ j=n then wg σ*TP ((OC c∘Equiv.swap m n)∘σ) x else 0 := by
    by_cases g:Gd σ; swap; simp [show wg σ=0 from if_neg g]
    --> g : Gd σ
    rw [sum_comm]; refine sum_equiv σ (fun i => by have := g i; simp only [mem_filter,mem_univ,true_and]; omega) fun i _ => ?_
    --> i : Fin 8;  x✝ : i ∈ {i | ↑i < 5}
    --> ⊢ … = ∑ x_1, if σ j = x_1 then wg σ * TP ((OC c ∘ ⇑(Equiv.swap (σ i) x_1)) ∘ ⇑σ) x else 0
    rw [TPp]; /-> ⊢ wg σ * TP ((OC c ∘ ⇑σ) ∘ ⇑(Equiv.swap i j)) x = … -/ simp [comp_def,σ.injective.swap_apply]
  have b : AS (OC c) x=∑ n,∑ σ:Pm,if σ j=n then wg σ*TP (OC c∘σ) x else 0 := by rw [sum_comm]; /-> ⊢ AS (OC c) x = ∑ y, ∑ x_1, if y j = x_1 then wg y * TP (OC c ∘ ⇑y) x else 0 -/ simp [AS]
  rw [b]; symm; unfold AS; rw [sum_comm]; simp only [a]; rw [sum_comm]; refine sum_congr rfl fun n _ => ?_
  --> n : Fin 8;  x✝ : n ∈ univ
  --> ⊢ (∑ x_1, ∑ m with ↑m < 5, if x_1 j = n then wg x_1 * TP ((OC c ∘ ⇑(Equiv.swap m n)) ∘ ⇑x_1) x else 0) = ∑ σ, if σ j = n then wg σ * TP (OC c ∘ ⇑σ) x else 0
  by_cases l:n.1<5
  --> l : ↑n < 5
  · refine sum_congr rfl fun σ _ => ?_
    --> σ : Pm;  x✝ : σ ∈ univ
    --> ⊢ (∑ m with ↑m < 5, if σ j = n then wg σ * TP ((OC c ∘ ⇑(Equiv.swap m n)) ∘ ⇑σ) x else 0) = …
    by_cases e:σ j=n; swap; /-> e : ¬σ j = n -/ simp [e]
    --> e : σ j = n
    simp [show wg σ=0 from if_neg fun g => by have := g j; /-> g : Gd σ;  this : ↑(σ j) / 5 = ↑j / 5  ⊢ False -/ omega]
  --> l : ¬↑n < 5
  obtain ⟨p,hp⟩ : ∃ p:Fin 8,n.1=p.1+5 := ⟨⟨n-5,by omega⟩,by simp; /-> ⊢ ↑n = ↑n - 5 + 5 -/ omega⟩
  have o : OC c p=OC c n := by simp [OC,oc,hp]
  rw [sum_comm,sum_eq_single_of_mem p (by simp; /-> ⊢ ↑p < 5 -/ omega)]
  --> ⊢ (∑ x_1, if x_1 j = n then wg x_1 * TP ((OC c ∘ ⇑(Equiv.swap p n)) ∘ ⇑x_1) x else 0) = …
  · rw [show OC c∘Equiv.swap p n=OC c from funext (Equiv.apply_swap_eq_self o)]
  --> ⊢ ∀ b ∈ {i | ↑i < 5}, b ≠ p → (∑ x_1, if x_1 j = n then wg x_1 * TP ((OC c ∘ ⇑(Equiv.swap b n)) ∘ ⇑x_1) x else 0) = 0
  intro m u v; have u := (mem_filter.1 u).2
  --> m : Fin 8;  u✝ : m ∈ {i | ↑i < 5};  v : m ≠ p;  u : ↑m < 5
  --> ⊢ (∑ x_1, if x_1 j = n then wg x_1 * TP ((OC c ∘ ⇑(Equiv.swap m n)) ∘ ⇑x_1) x else 0) = 0
  have e : m.1/5=p.1/5 := by omega
  have nm : n≠m := by omega
  have np : n≠p := by omega
  rw [←CharZero.eq_neg_self_iff,←sum_neg_distrib,←Equiv.sum_comp (Equiv.mulLeft (Equiv.swap m p))]; refine sum_congr rfl fun σ _ => ?_
  --> σ : Equiv.Perm (Fin 8);  x✝ : σ ∈ univ
  --> ⊢ (if ((Equiv.mulLeft (Equiv.swap m p)) σ) j = n then wg ((Equiv.mulLeft (Equiv.swap m p)) σ) * TP ((OC c ∘ ⇑(Equiv.swap m n)) ∘ ⇑((Equiv.mulLeft (Equiv.swap m p)) σ)) x else 0) = -if σ j = n then wg σ * TP ((OC c ∘ ⇑(Equiv.swap m n)) ∘ ⇑σ) x else 0
  have : (OC c∘Equiv.swap m n)∘⇑(Equiv.swap m p*σ)=(OC c∘Equiv.swap m n)∘σ := by
    funext k; simp only [comp,Equiv.Perm.mul_apply,Equiv.swap_apply_def]; clear a b; /-> k : Fin 8  ⊢ OC c (if (if σ k = m then p else if σ k = p then m else σ k) = m then n else if (if σ k = m then p else if σ k = p then m else σ k) = n then m else if σ k = m then p else if σ k = p then m else σ k) = OC c (if σ k = m then n else if σ k = n then m else σ k) -/ grind
  simp only [Equiv.coe_mulLeft,this,wgl (gds e),wgs v,if_pos e,Equiv.Perm.mul_apply,Equiv.swap_apply_eq_iff,Equiv.swap_apply_of_ne_of_ne nm np]; /-> ⊢ (if σ j = n then -1 * wg σ * … else 0) = -if σ j = n then wg σ * TP ((OC c ∘ ⇑(Equiv.swap m n)) ∘ ⇑σ) x else 0 -/ split_ifs <;> simp
omit FP in
lemma EDb {ι:Type} (s:Finset ι) (c d:ι → ℝ) {f g:ι → Cf → ℝ} (a:∀ i,Sm (f i)) (b:∀ i,Sm (g i)) {e:ι → ι → ℝ} (h:∀ i∈s,∀ j∈s,HI volume (ED (f i) (g j)) (e i j)) : HI volume (ED (fun x => ∑ i∈s,c i*f i x) fun x => ∑ i∈s,d i*g i x) (∑ i∈s,∑ j∈s,c i*d j*e i j) := by
  refine (HI.sum s fun i u => HI.sum s fun j v => (h i u j v).mul (c i*d j)).cg (fun x => ?_) rfl
  --> x : Cf
  --> ⊢ ∑ i ∈ s, ∑ i_1 ∈ s, c i * d i_1 * ED (f i) (g i_1) x = ED (fun x => ∑ i ∈ s, c i * f i x) (fun x => ∑ i ∈ s, d i * g i x) x
  simp only [ED,dsum s c fun i _ => a i,dsum s d fun i _ => b i,sum_mul_sum]
  simp only [mul_add,sum_add_distrib,mul_sum,sum_comm (s:=(univ:Finset (Fin _))) (t:=s)]; congr 1 <;> sc <;> ring
variable (H:Facts)
include H
omit FP in
lemma van {c d} (h:c<32) (k:d<32) (σ:Pm) (i j) (n:σ≠1) (m:σ≠Equiv.swap i j) : wg σ=0 ∨ ∃ k,k≠i ∧ k≠j ∧ oS (OC c k) (OC d (σ k))=0 := by
  by_cases g:Gd σ; swap; exact .inl (if_neg g)
  --> g : Gd σ
  have o (c i) (h:c<32) : oc c i<12 := by have := H.uo_.1 (c/2) (by omega) (i%5) (by omega); unfold oc; /-> this : uo (c / 2) (i % 5) < 10  ⊢ (if i % 5 = 2 then 10 + c % 2 else uo (c / 2) (i % 5)) < 12 -/ split_ifs <;> omega
  have := mt (ppm σ i j) (not_or.2 ⟨n,m⟩); push_neg at this
  --> this : ∃ k, k ≠ i ∧ k ≠ j ∧ σ k ≠ k
  obtain ⟨l,a,b,e⟩ := this
  --> l : Fin 8;  a : l ≠ i;  b : l ≠ j;  e : σ l ≠ l
  exact .inr ⟨l,a,b,oSo H (o _ _ h) (o _ _ k) (by have := H.oc_ c h d k l l.2 _ (σ l).2; have := g l; simp only [OC]; /-> this✝ : ↑l = ↑(σ l) ∨ ¬↑l / 5 = ↑(σ l) / 5 ∨ ¬oc c ↑l = oc d ↑(σ l);  this : ↑(σ l) / 5 = ↑l / 5  ⊢ oc c ↑l ≠ oc d ↑(σ l) -/ omega)⟩
lemma rS {c d} (h:c<32) (k:d<32) : ∑ τ:Pm,wg τ*eS (OC c) (OC d∘τ)=sS c d := by
  rw [Fintype.sum_eq_single 1]; /-> ⊢ wg 1 * eS (OC c) (OC d ∘ ⇑1) = sS c d -/ simp [wg1,eS,sS,prod_range,OC]
  --> ⊢ ∀ (x : Pm), x ≠ 1 → wg x * eS (OC c) (OC d ∘ ⇑x) = 0
  exact fun σ n => mul_eq_zero.2 ((van H h k σ 0 0 n (by rwa [Equiv.swap_self])).imp id fun ⟨l,_,_,e⟩ => prod_eq_zero (mem_univ l) e)
lemma rE {c d} (h:c<32) (k:d<32) : ∑ τ:Pm,wg τ*(∑ i,eH (OC c) (OC d∘τ) i+∑ i,∑ j∈Iio i,eG (OC c) (OC d∘τ) i j)=sH c d+sG c d := by
  simp only [mul_add,sum_add_distrib,mul_sum,sH,sG,sum_range,prod_range]; refine congrArg₂ _ ?_ ?_ <;> rw [sum_comm] <;> refine sum_congr rfl fun i _ => ?_
  --> i : Fin 8;  x✝ : i ∈ univ
  --> ⊢ ∑ x, wg x * eH (OC c) (OC d ∘ ⇑x) i = oH (oc c ↑i) (oc d ↑i) * ∏ i_1, if ↑i_1 = ↑i then 1 else oS (oc c ↑i_1) (oc d ↑i_1)
  · rw [Fintype.sum_eq_single 1]; /-> ⊢ wg 1 * eH (OC c) (OC d ∘ ⇑1) i = … -/ simp [wg1,eH,OC,Fin.val_inj]
    --> ⊢ ∀ (x : Pm), x ≠ 1 → wg x * eH (OC c) (OC d ∘ ⇑x) i = 0
    exact fun σ n => mul_eq_zero.2 ((van H h k σ i i n (by rwa [Equiv.swap_self])).imp id fun ⟨l,a,_,e⟩ => mul_eq_zero_of_right _ (prod_eq_zero (mem_univ l) (by simp [a,e])))
  --> i : Fin 8;  x✝ : i ∈ univ
  --> ⊢ ∑ x, ∑ i_1 < i, wg x * eG (OC c) (OC d ∘ ⇑x) i i_1 = ∑ i_1, if ↑i_1 < ↑i then (oG (oc c ↑i) (oc d ↑i) (oc c ↑i_1) (oc d ↑i_1) - if ↑i / 5 = ↑i_1 / 5 then oG (oc c ↑i) (oc d ↑i_1) (oc c ↑i_1) (oc d ↑i) else 0) * ∏ i_2, if ↑i_2 = ↑i ∨ ↑i_2 = ↑i_1 then 1 else oS (oc c ↑i_2) (oc d ↑i_2) else 0
  rw [sum_comm,←filter_gt_eq_Iio,sum_filter]; refine sum_congr rfl fun j _ => if_ctx_congr Iff.rfl (fun l => ?_) fun _ => rfl
  --> j : Fin 8;  x✝ : j ∈ univ;  l : ↑j < ↑i
  --> ⊢ ∑ x, wg x * eG (OC c) (OC d ∘ ⇑x) i j = (oG (oc c ↑i) (oc d ↑i) (oc c ↑j) (oc d ↑j) - if ↑i / 5 = ↑j / 5 then oG (oc c ↑i) (oc d ↑j) (oc c ↑j) (oc d ↑i) else 0) * ∏ i_1, if ↑i_1 = ↑i ∨ ↑i_1 = ↑j then 1 else oS (oc c ↑i_1) (oc d ↑i_1)
  have n : i≠j := by omega
  rw [Fintype.sum_eq_add 1 (Equiv.swap i j) (fun e => n (Equiv.swap_eq_one_iff.1 e.symm))]
  --> ⊢ wg 1 * eG (OC c) (OC d ∘ ⇑1) i j + wg (Equiv.swap i j) * eG (OC c) (OC d ∘ ⇑(Equiv.swap i j)) i j = …
  · have this (k:Fin 8) : (if k=i ∨ k=j then 1 else oS (oc c k) (oc d (Equiv.swap i j k)))=if k=i ∨ k=j then 1 else oS (oc c k) (oc d k) := by rw [Equiv.swap_apply_def]; /-> ⊢ (if k = i ∨ k = j then 1 else oS (oc c ↑k) (oc d ↑(if k = i then j else if k = j then i else k))) = … -/ grind
    simp only [eG,comp,OC,this,wg1,wgs n,Fin.val_inj,Equiv.Perm.one_apply,Equiv.swap_apply_left,Equiv.swap_apply_right]; /-> ⊢ 1 * (… * ∏ k, if k = i ∨ k = j then 1 else oS (oc c ↑k) (oc d ↑k)) + (if ↑i / 5 = ↑j / 5 then -1 else 0) * (… * ∏ k, if k = i ∨ k = j then 1 else oS (oc c ↑k) (oc d ↑k)) = (oG (oc c ↑i) (oc d ↑i) (oc c ↑j) (oc d ↑j) - if ↑i / 5 = ↑j / 5 then oG (oc c ↑i) (oc d ↑j) (oc c ↑j) (oc d ↑i) else 0) * ∏ k, if k = i ∨ k = j then 1 else oS (oc c ↑k) (oc d ↑k) -/ split_ifs <;> ring
  --> ⊢ ∀ (x : Equiv.Perm (Fin 8)), x ≠ 1 ∧ x ≠ Equiv.swap i j → wg x * eG (OC c) (OC d ∘ ⇑x) i j = 0
  exact fun σ n => mul_eq_zero.2 ((van H h k σ i j n.1 n.2).imp id fun ⟨l,a,b,e⟩ => mul_eq_zero_of_right _ (prod_eq_zero (mem_univ l) (by simp [a,b,e])))
omit FP in
lemma uCz (a) (h:a<12) : (∀ p<60,ut p≠a-9 → uC a p=0) ∧ (9<a → ∀ p,uC a p=ur a p) := by
  induction a using Nat.strong_induction_on with | _ a ih =>
  --> ih : ∀ m < a, m < 12 → (∀ p < 60, ut p ≠ m - 9 → uC m p = 0) ∧ (9 < m → ∀ (p : ℕ), uC m p = ur m p)
  have z (b) (l:b<a) (n:b-9≠a-9) : ∑ q∈range 60,∑ r∈range 60,ur a q*uC b r*uS q r=0 := sum_eq_zero fun q u => sum_eq_zero fun r v => by
    --> b : ℕ;  l : b < a;  n : b - 9 ≠ a - 9;  q : ℕ;  u : q ∈ range 60;  r : ℕ;  v : r ∈ range 60
    --> ⊢ ur a q * uC b r * uS q r = 0
    rcases H.ur_ a h q (mr u) with e|e; swap; /-> e : ur a q = 0 -/ simp [e]
    --> e : ut q = a - 9
    by_cases f:ut r=b-9; rw [uS,if_neg (by omega),mul_zero]; /-> f : ¬ut r = b - 9 -/ simp [(ih b l (by omega)).1 r (mr v) f]
  refine ⟨fun p l n => ?_,fun l p => ?_⟩
  --> p : ℕ;  l : p < 60;  n : ut p ≠ a - 9  ⊢ uC a p = 0
  · rw [uC,(H.ur_ a h p l).resolve_left n,zero_sub,neg_eq_zero]; refine sum_eq_zero fun b u => ?_
    --> b : ℕ;  u : b ∈ range a
    --> ⊢ ((∑ q ∈ range 60, ∑ r ∈ range 60, ur a q * uC b r * uS q r) / ∑ q ∈ range 60, ∑ r ∈ range 60, uC b q * uC b r * uS q r) * uC b p = 0
    have u := mr u
    --> u : b < a
    by_cases e:b-9=a-9; rw [(ih b u (by omega)).1 p l (by omega),mul_zero]; /-> e : ¬b - 9 = a - 9 -/ simp [z b u e]
  --> l : 9 < a;  p : ℕ  ⊢ uC a p = ur a p
  · rw [uC,sub_eq_self]; /-> ⊢ ∑ b ∈ range a, ((∑ q ∈ range 60, ∑ r ∈ range 60, ur a q * uC b r * uS q r) / ∑ q ∈ range 60, ∑ r ∈ range 60, uC b q * uC b r * uS q r) * uC b p = 0 -/ exact sum_eq_zero fun b u => by have u := mr u; /-> b : ℕ;  u✝ : b ∈ range a;  u : b < a -/ simp [z b u (by omega)]
omit FP in
lemma phR : ∃ R:ℕ → ℝ → ℝ → ℝ,∀ x:Space,(∀ a<10,ph a x=R a (x 0^2+x 1^2) (x 2)) ∧ ph 10 x=x 0*R 10 (x 0^2+x 1^2) (x 2) ∧ ph 11 x=x 1*R 10 (x 0^2+x 1^2) (x 2) := by
  let R (a) (s z:ℝ) := ∑ p∈range 60,uC a p*exp (-ua p*(s+(z-uz p)^2))
  have e (a) (h:a<12) (x:Space) : ph a x=x 0^(if a-9=1 then 1 else 0)*x 1^(if a-9=2 then 1 else 0)*R a (x 0^2+x 1^2) (x 2) := by
    simp only [R,ph,mul_sum]; refine sum_congr rfl fun p u => ?_
    --> p : ℕ;  u : p ∈ range 60
    --> ⊢ uC a p * bf p x = … * (uC a p * rexp (-ua p * (x.ofLp 0 ^ 2 + x.ofLp 1 ^ 2 + (x.ofLp 2 - uz p) ^ 2)))
    by_cases t:ut p=a-9; swap; /-> t : ¬ut p = a - 9 -/ simp [(uCz H a h).1 p (mr u) t]
    --> t : ut p = a - 9
    rw [bf,cg,tx,tx,t,mul_left_comm,gs,nsq]; congr 4; /-> ⊢ (x - !₂[0, 0, uz p]).ofLp 0 ^ 2 + (x - !₂[0, 0, uz p]).ofLp 1 ^ 2 + (x - !₂[0, 0, uz p]).ofLp 2 ^ 2 = x.ofLp 0 ^ 2 + x.ofLp 1 ^ 2 + (x.ofLp 2 - uz p) ^ 2 -/ simp
  have s (a n) (h:a=10 ∧ n=40 ∨ a=11 ∧ n=50) (s z) : R a s z=∑ p∈range 10,ur a (n+p)*exp (-ua (n+p)*(s+(z-uz (n+p))^2)) := by
    simp only [R]; rw [←sum_subset (s₁:=Ico n (n+10)) (fun p => by simp; omega) fun p u v => by
      --> p : ℕ;  u : p ∈ range 60;  v : p ∉ Ico n (n + 10)  ⊢ uC a p * rexp (-ua p * (s + (z - uz p) ^ 2)) = 0
      have u := mr u; rw [mem_Ico] at v
      --> v : ¬(n ≤ p ∧ p < n + 10);  u : p < 60
      rw [(uCz H a (by omega)).1 p u (by rw [(H.ua_ p u).2]; split_ifs <;> omega),zero_mul]]
    --> ⊢ ∑ x ∈ Ico n (n + 10), uC a x * rexp (-ua x * (s + (z - uz x) ^ 2)) = …
    simp [sum_Ico_eq_sum_range,(uCz H a (by omega)).2 (by omega)]
  have r (a b) : R 11 a b=R 10 a b := by
    rw [s 11 50 (by simp),s 10 40 (by simp)]; /-> ⊢ ∑ p ∈ range 10, ur 11 (50 + p) * rexp (-ua (50 + p) * (a + (b - uz (50 + p)) ^ 2)) = ∑ p ∈ range 10, ur 10 (40 + p) * rexp (-ua (40 + p) * (a + (b - uz (40 + p)) ^ 2)) -/ exact sum_congr rfl fun p u => by simp only [H.upi_ p (mr u)]
  exact ⟨R,fun x => ⟨fun a h => by simp [e a (by omega),show a-9=0 by omega],by simp [e 10],by simp [e 11,r]⟩⟩
lemma PSr (g:Space → Space) (z:∀ x,g x 2=x 2) (h:∀ x y,g x 0*g y 0+g x 1*g y 1=x 0*y 0+x 1*y 1) (x) : PS (g∘x)=PS x := by
  have s (f:ℕ → ℝ) : ∑ c∈range 32,uc (c/2)*f c=∑ c∈range 16,uc c*(f (2*c)+f (2*c+1)) := by simp [sum_range_succ]; ring
  simp only [PS,s,AS,←sum_add_distrib,←mul_add]; refine sum_congr rfl fun c u => congrArg _ (sum_congr rfl fun σ _ => congrArg _ ?_)
  --> c : ℕ;  u : c ∈ range 16;  σ : Pm;  x✝ : σ ∈ univ
  --> ⊢ TP (OC (2 * c) ∘ ⇑σ) (g ∘ x) + TP (OC (2 * c + 1) ∘ ⇑σ) (g ∘ x) = TP (OC (2 * c) ∘ ⇑σ) x + TP (OC (2 * c + 1) ∘ ⇑σ) x
  have t (a x) : TP (a∘σ) x=TP a (x∘σ.symm) := by unfold TP; rw [←Equiv.prod_comp σ.symm]; /-> ⊢ ∏ i, ph ((a ∘ ⇑σ) ((Equiv.symm σ) i)) (x ((Equiv.symm σ) i)) = ∏ k, ph (a k) ((x ∘ ⇑(Equiv.symm σ)) k) -/ simp
  obtain ⟨R,r⟩ := phR H
  --> R : ℕ → ℝ → ℝ → ℝ
  --> r : ∀ (x : Space), (∀ a < 10, ph a x = R a (x.ofLp 0 ^ 2 + x.ofLp 1 ^ 2) (x.ofLp 2)) ∧ ph 10 x = x.ofLp 0 * R 10 (x.ofLp 0 ^ 2 + x.ofLp 1 ^ 2) (x.ofLp 2) ∧ ph 11 x = x.ofLp 1 * R 10 (x.ofLp 0 ^ 2 + x.ofLp 1 ^ 2) (x.ofLp 2)
  have q (x) : g x 0^2+g x 1^2=x 0^2+x 1^2 := by simp only [sq,h]
  have o (i) (l:i<5) (x) : ph (uo c i) (g x)=ph (uo c i) x := by simp only [(r _).1 _ (H.uo_.1 c (mr u) i l),q,z]
  have p (x y) : ph 10 (g x)*ph 10 (g y)+ph 11 (g x)*ph 11 (g y)=ph 10 x*ph 10 y+ph 11 x*ph 11 y := by
    simp only [(r _).2.1,(r _).2.2,q,z]; linear_combination R 10 (x 0^2+x 1^2) (x 2)*R 10 (y 0^2+y 1^2) (y 2)*h x y
  simp only [t,comp_assoc]; generalize x∘σ.symm=y
  --> y : Fin 8 → Space
  --> ⊢ TP (OC (2 * c)) (g ∘ y) + TP (OC (2 * c + 1)) (g ∘ y) = TP (OC (2 * c)) y + TP (OC (2 * c + 1)) y
  simp [TP,Fin.prod_univ_eight,OC,oc,show (2*c+1)/2=c by omega,o]
  linear_combination ph (uo c 0) (y 0)*ph (uo c 1) (y 1)*ph (uo c 3) (y 3)*ph (uo c 4) (y 4)*ph (uo c 0) (y 5)*ph (uo c 1) (y 6)*p (y 2) (y 7)
include FP in
lemma upper : ∃ G,states.IsState G ∧ states.energy G< -56.29359 := by
  have a (c) : Sm (AS (OC c)) := .sum _ _ fun _ _ => TPS H _
  have w : 0<∑ σ,wg σ^2 := sum_pos' (fun _ _ => sq_nonneg _) ⟨1,mem_univ _,by simp [wg1]⟩
  have N := HI.bil (range 32) (range 32) (fun c => uc (c/2)) (fun c => uc (c/2)) (f:=fun c => AS (OC c)) (g:=fun c => AS (OC c)) (a:=fun c d => (∑ σ,wg σ^2)*sS c d) fun c u d v =>
    (HI.bil univ univ wg wg fun σ _ τ _ => eSI H (OC c∘σ) (OC d∘τ)).cg (fun _ => rfl) (by rw [dbl eS fun a b σ => Equiv.prod_comp σ fun k => oS (a k) (b k),rS H (mr u) (mr v)])
  --> N : HI volume (fun x => (∑ i ∈ range 32, uc (i / 2) * AS (OC i) x) * ∑ j ∈ range 32, uc (j / 2) * AS (OC j) x) (∑ i ∈ range 32, ∑ j ∈ range 32, uc (i / 2) * uc (j / 2) * ((∑ σ, wg σ ^ 2) * sS i j))
  have E := EDb (range 32) (fun c => uc (c/2)) (fun c => uc (c/2)) a a (e:=fun c d => (∑ σ,wg σ^2)*(sH c d+sG c d)) fun c u d v =>
    (EDb univ wg wg (fun _ => TPS H _) (fun _ => TPS H _) fun σ _ τ _ => EDI H (OC c∘σ) (OC d∘τ)).cg (fun _ => rfl) (by
      --> c : ℕ;  u : c ∈ range 32;  d : ℕ;  v : d ∈ range 32
      --> ⊢ ∑ i, ∑ j, wg i * wg j * (∑ i_1, eH (OC c ∘ ⇑i) (OC d ∘ ⇑j) i_1 + ∑ i_1, ∑ j_1 < i_1, eG (OC c ∘ ⇑i) (OC d ∘ ⇑j) i_1 j_1) = (∑ σ, wg σ ^ 2) * (sH c d + sG c d)
      rw [dbl fun a b => ∑ i,eH a b i+∑ i,∑ j∈Iio i,eG a b i j,rE H (mr u) (mr v)]
      --> ⊢ ∀ (a b : Fin 8 → ℕ) (σ : Pm), ∑ i, eH (a ∘ ⇑σ) (b ∘ ⇑σ) i + ∑ i, ∑ j < i, eG (a ∘ ⇑σ) (b ∘ ⇑σ) i j = ∑ i, eH a b i + ∑ i, ∑ j < i, eG a b i j
      intro a b σ; symm
      --> a b : Fin 8 → ℕ;  σ : Pm  ⊢ … = ∑ i, eH (a ∘ ⇑σ) (b ∘ ⇑σ) i + ∑ i, ∑ j < i, eG (a ∘ ⇑σ) (b ∘ ⇑σ) i j
      rw [←Equiv.sum_comp σ (eH a b),←trp (eG a b) (fun i j => by unfold eG; rw [oGs H]; simp only [or_comm]) σ]
      --> ⊢ ∑ i, eH a b (σ i) + ∑ i, ∑ j < i, eG a b (σ i) (σ j) = …
      refine congrArg₂ _ ?_ ?_ <;> sc <;> simp only [eH,eG] <;> rw [←Equiv.prod_comp σ] <;> simp)
  --> E : HI volume (ED (fun x => ∑ i ∈ range 32, uc (i / 2) * AS (OC i) x) fun x => ∑ i ∈ range 32, uc (i / 2) * AS (OC i) x) (∑ i ∈ range 32, ∑ j ∈ range 32, uc (i / 2) * uc (j / 2) * ((∑ σ, wg σ ^ 2) * (sH i j + sG i j)))
  generalize ∑ σ,wg σ^2=W at w N E
  --> W : ℝ;  w : 0 < W
  --> N : HI volume … (∑ i ∈ range 32, ∑ j ∈ range 32, uc (i / 2) * uc (j / 2) * (W * sS i j))
  --> E : HI volume … (∑ i ∈ range 32, ∑ j ∈ range 32, uc (i / 2) * uc (j / 2) * (W * (sH i j + sG i j)))
  simp only [mul_left_comm _ W,←mul_sum _ _ W] at N E
  --> N : HI volume (fun x => … * ∑ i ∈ range 32, uc (i / 2) * AS (OC i) x) (W * ∑ i ∈ range 32, ∑ i_1 ∈ range 32, uc (i / 2) * uc (i_1 / 2) * sS i i_1)
  --> E : HI volume … (W * ∑ i ∈ range 32, ∑ i_1 ∈ range 32, uc (i / 2) * uc (i_1 / 2) * (sH i i_1 + sG i i_1))
  have N : HI volume (fun x => PS x^2) (W*uN) := N.cg (fun x => (sq _).symm) rfl
  have E : HI volume (ED PS PS) (W*uE) := E
  have e : states.energy PS=_ := ((E.add (N.mul (14/2.874))).cg (fun x => by simp only [ED,kinE,sq]; ring) rfl).2
  --> e : states.energy PS = W * uE + 14 / 2.874 * (W * uN)
  refine cut (F:=PS) (.sum _ _ fun c _ => a c) ⟨fun i j n h x => ?_,fun j h x => ?_,fun θ x => ?_,fun x => ?_⟩ (N.2 ▸ mul_pos w H.up_.1) ?_
  --> i j : Fin 8;  n : i ≠ j;  h : ↑i < 5 ↔ ↑j < 5;  x : Fin 8 → Space
  --> ⊢ PS (x ∘ ⇑(Equiv.swap i j)) = -PS x
  · simp [PS,ASp _ i j n h]
  --> j : Fin 8;  h : 5 ≤ ↑j;  x : Fin 8 → Space  ⊢ PS x = ∑ i with ↑i < 5, PS (x ∘ ⇑(Equiv.swap i j))
  · unfold PS; rw [sum_comm]; /-> ⊢ ∑ c ∈ range 32, uc (c / 2) * AS (OC c) x = ∑ y ∈ range 32, ∑ x_1 with ↑x_1 < 5, uc (y / 2) * AS (OC y) (x ∘ ⇑(Equiv.swap x_1 j)) -/ simp only [←mul_sum,←ASs _ j h x]
  --> θ : ℝ;  x : Fin 8 → Space
  --> ⊢ PS (rotateAboutZ θ ∘ x) + PS (rotateAboutZ (-θ) ∘ x) = 2 * cos (↑0 * θ) * PS x
  · have r (θ) := PSr H (rotateAboutZ θ) (fun _ => rfl) fun x y => by simp [rotateAboutZ]; /-> x y : Space  ⊢ (cos θ * x.ofLp 0 - sin θ * x.ofLp 1) * (cos θ * y.ofLp 0 - sin θ * y.ofLp 1) + (sin θ * x.ofLp 0 + cos θ * x.ofLp 1) * (sin θ * y.ofLp 0 + cos θ * y.ofLp 1) = x.ofLp 0 * y.ofLp 0 + x.ofLp 1 * y.ofLp 1 -/ linear_combination (x 0*y 0+x 1*y 1)*sin_sq_add_cos_sq θ
    --> r : ∀ (θ : ℝ) (x : Fin 8 → Space), PS (rotateAboutZ θ ∘ x) = PS x
    simp [r,two_mul]
  --> x : Fin 8 → Space  ⊢ PS ((fun r => !₂[r.ofLp 0, -r.ofLp 1, r.ofLp 2]) ∘ x) = 1 * PS x
  · rw [one_mul]; /-> ⊢ PS ((fun r => !₂[r.ofLp 0, -r.ofLp 1, r.ofLp 2]) ∘ x) = PS x -/ apply PSr H <;> simp
  --> ⊢ states.energy PS < -56.29359 * ∫ (x : Cf), PS x ^ 2
  · rw [e,N.2]; /-> ⊢ W * uE + 14 / 2.874 * (W * uN) < -56.29359 * (W * uN) -/ linarith only [mul_lt_mul_of_pos_left ((div_lt_iff₀ H.up_.1).1 (lt_sub_iff_add_lt.2 H.up_.2)) w]
end
end
theorem main : Facts → Claim (-60.74433) ∧ ¬Claim (-56.29359) :=
  by
  intro H
  --> H : Facts
  obtain ⟨G,g,e⟩ := upper H
  --> G : (Fin 8 → Space) → ℝ;  g : states.IsState G;  e : states.energy G < -56.29359
  have l : ∀ y∈states.energy '' {ψ | states.IsState ψ},(-60.74433:ℝ) ≤ y := by
    rintro _ ⟨F,f,rfl⟩
    --> F : (Fin 8 → Space) → ℝ;  f : F ∈ {ψ | states.IsState ψ}  ⊢ -60.74433 ≤ states.energy F
    exact le_trans H.lo_ (lower H f)
  exact ⟨le_csInf ⟨_,G,g,rfl⟩ l,not_le.2 ((csInf_le ⟨_,l⟩ ⟨G,g,rfl⟩).trans_lt e)⟩
```
